# Energy of the cluster He₂BH⁺: bounds proved in Lean

## Problem

I want rigorous lower and upper bounds on the ground-state energy of the cluster He₂BH⁺, in hartree. It has 9 electrons, whose total spin is free. The Hamiltonian is the nonrelativistic Coulomb one, with fixed point nuclei, and the energy includes their repulsion. The Lean file below gives their positions in bohr.

## Result

The exact value is between -37.5567 and -30.54405. The bounds differ by 19% of the size of the lower one.

## The claim in Lean 4

```lean
import Mathlib

open MeasureTheory

abbrev Space := EuclideanSpace ℝ (Fin 3)

/-- `N` quantum particles: their masses, their potential energy, and a condition on their wave function. -/
structure Particles (N : ℕ) where
  mass : Fin N → ℝ
  potential : (Fin N → Space) → ℝ
  Allowed : ((Fin N → Space) → ℝ) → Prop

def Particles.IsState {N : ℕ} (S : Particles N) (ψ : (Fin N → Space) → ℝ) : Prop :=
  ContDiff ℝ (⊤ : ℕ∞) ψ ∧ HasCompactSupport ψ ∧ S.Allowed ψ ∧ ∫ x, ψ x ^ 2 = 1

noncomputable def kinetic {N : ℕ} (mass : Fin N → ℝ) (ψ : (Fin N → Space) → ℝ)
    (x : Fin N → Space) : ℝ :=
  ∑ i, ∑ k, fderiv ℝ ψ x (Pi.single i (EuclideanSpace.single k 1)) ^ 2 / (2 * mass i)

noncomputable def Particles.energy {N : ℕ} (S : Particles N) (ψ : (Fin N → Space) → ℝ) : ℝ :=
  ∫ x, (kinetic S.mass ψ x + S.potential x * ψ x ^ 2)

noncomputable def Particles.groundEnergy {N : ℕ} (S : Particles N) : ℝ :=
  sInf (S.energy '' {ψ | S.IsState ψ})

/-- The Pauli principle for electrons, of which the first `up` have spin up and the rest spin down. -/
def Pauli {N : ℕ} (up : ℕ) (ψ : (Fin N → Space) → ℝ) : Prop :=
  ∀ i j : Fin N, i ≠ j → (i.val < up ↔ j.val < up) → ∀ x, ψ (x ∘ Equiv.swap i j) = -ψ x

/-- The Coulomb energy of electrons at `x`, among nuclei given as (charge, position). -/
noncomputable def coulomb {N : ℕ} (nuclei : List (ℝ × Space)) (x : Fin N → Space) : ℝ :=
  ∑ i, ((∑ j ∈ Finset.Iio i, 1 / ‖x i - x j‖) - (nuclei.map fun n => n.1 / ‖x i - n.2‖).sum)

/-- The Coulomb repulsion of the nuclei, with each pair counted once. -/
noncomputable def nuclearRepulsion : List (ℝ × Space) → ℝ
  | [] => 0
  | n :: rest => (rest.map fun m => n.1 * m.1 / ‖n.2 - m.2‖).sum + nuclearRepulsion rest

/-- `N` electrons, `up` of them with spin up, among fixed nuclei. -/
noncomputable def molecule (N up : ℕ) (nuclei : List (ℝ × Space)) : Particles N where
  mass _ := 1
  potential x := coulomb nuclei x + nuclearRepulsion nuclei
  Allowed := Pauli up

/-- The same particles, with a further condition on their wave function. -/
def Particles.restrict {N : ℕ} (S : Particles N) (P : ((Fin N → Space) → ℝ) → Prop) : Particles N :=
  { S with Allowed := fun ψ => S.Allowed ψ ∧ P ψ }

/-- The same particles, with `V` added to their potential energy. -/
def Particles.perturb {N : ℕ} (S : Particles N) (V : (Fin N → Space) → ℝ) : Particles N :=
  { S with potential := fun x => S.potential x + V x }

/-- The energy levels, by the min-max principle. They are counted from 0, with multiplicity. -/
noncomputable def Particles.level {N : ℕ} (S : Particles N) (k : ℕ) : ℝ :=
  sInf {E | ∃ ψ : Fin (k + 1) → (Fin N → Space) → ℝ, ∀ c : Fin (k + 1) → ℝ, ∑ a, c a ^ 2 = 1 →
    S.IsState (∑ a, c a • ψ a) ∧ S.energy (∑ a, c a • ψ a) ≤ E}

noncomputable def mean {N : ℕ} (f ψ : (Fin N → Space) → ℝ) : ℝ :=
  ∫ x, f x * ψ x ^ 2

/-- The value of `A` in the ground state, or its least value if there are several: the lower limit of
`A ψ` as the energy of `ψ` tends to the lowest. -/
noncomputable def Particles.groundValue {N : ℕ} (S : Particles N) (A : ((Fin N → Space) → ℝ) → ℝ) : ℝ :=
  sSup {a | ∃ ε > 0, ∀ ψ, S.IsState ψ → S.energy ψ ≤ S.groundEnergy + ε → a ≤ A ψ}

noncomputable def nuclei : List (ℝ × Space) :=
  [(5, !₂[0.412, -1.495, 0]), (1, !₂[-1.817, -2.013, 0]), (2, !₂[-0.061, 2.372, 2.634]),
   (2, !₂[-0.061, 2.372, -2.634])]

noncomputable def quantity : ℝ :=
  (molecule 9 5 nuclei).groundEnergy

def Claim (bound : ℝ) : Prop :=
  bound ≤ quantity
```

## Numerical facts

These assertions were checked in ball arithmetic. The proof assumes them, as the proposition `Facts` about exact real numbers, with their definitions in the namespace `Numerics`. A body of `...` stands for an array in the certificate.

```python
# Left out here: 89 repetitive lines, which define qm_gauss_derivative, qm_gauss_coefficient, qm_boys_down, qm_hermite_coulomb, qm_expansion, qm_product, qm_overlap, qm_slopes, qm_triple, qm_exp_moment, qm_exp_tail, qm_exp_between and more.

def XX(a: Nat,k: Nat) -> Real:
    return (0.412 if k==0 else -1.495 if k==1 else real(0)) if a==0 else (-1.817 if k==0 else -2.013 if k==1 else real(0)) if a==1 else (-0.061 if k==0 else 2.372 if k==1 else 2.634 if a==2 else -2.634)
def DD(a: Nat,b: Nat) -> Real:
    return sum((XX(a,k)-XX(b,k))**2 for k in range(3))
NR=sum(ZZ(a)*ZZ(b)/sqrt(DD(a,b)) for a in range(4) for b in range(a))

def nb() -> Nat: ...
def ex(p: Nat) -> Real: ...
def ctr(p: Nat,k: Nat) -> Real: ...
def orb(s: Nat,i: Nat,p: Nat) -> Real: ...
def ov(p: Nat,q: Nat,k: Nat) -> Real:
    return qm_overlap(ex(p),ctr(p,k),0,ex(q),ctr(q,k),0)
@table(nb(),nb())
def SS(p: Nat,q: Nat) -> Real:
    return prod(ov(p,q,k) for k in range(3))
@table(nb(),nb(),3)
def EE(p: Nat,q: Nat,k: Nat) -> Real:
    return qm_product(ex(p),ctr(p,k),0,ex(q),ctr(q,k),0,0)
@table(nb(),nb(),3)
def PC(p: Nat,q: Nat,k: Nat) -> Real:
    return (ex(p)*ctr(p,k)+ex(q)*ctr(q,k))/(ex(p)+ex(q))
def VN(p: Nat,q: Nat,a: Nat) -> Real:
    return 2*pi/(ex(p)+ex(q))*(EE(p,q,0)*(EE(p,q,1)*(EE(p,q,2)*qm_hermite_coulomb(ex(p)+ex(q),0,0,0,PC(p,q,0)-XX(a,0),PC(p,q,1)-XX(a,1),PC(p,q,2)-XX(a,2)))))
def TK(p: Nat,q: Nat,k: Nat) -> Real:
    return prod(qm_slopes(ex(p),ctr(p,j),0,ex(q),ctr(q,j),0) if j==k else ov(p,q,j) for j in range(3))
def ER(p: Nat,q: Nat,r: Nat,s: Nat) -> Real:
    a=ex(p)+ex(q)
    b=ex(r)+ex(s)
    return 2*pi**2*sqrt(pi/(a+b))/(a*b)*(EE(p,q,0)*(EE(p,q,1)*(EE(p,q,2)*(EE(r,s,0)*(EE(r,s,1)*(EE(r,s,2)*((-1)**0*qm_hermite_coulomb(a*b/(a+b),0,0,0,PC(p,q,0)-PC(r,s,0),PC(p,q,1)-PC(r,s,1),PC(p,q,2)-PC(r,s,2)))))))))
@table(2,5,5)
def GW(s: Nat,i: Nat,j: Nat) -> Real:
    return sum(orb(s,j,p)*sum(SS(p,q)*orb(s,i,q) for q in range(nb())) for p in range(nb()))-sum(GW(s,k,j)*GW(s,k,i)/GW(s,k,k) for k in range(i))
@table(2,5,nb())
def GU(s: Nat,i: Nat,p: Nat) -> Real:
    return (orb(s,i,p)-sum(GW(s,k,i)/sqrt(GW(s,k,k))*GU(s,k,p) for k in range(i)))/sqrt(GW(s,i,i))
@table(2,nb(),nb())
def DM(s: Nat,p: Nat,q: Nat) -> Real:
    return sum(GU(s,i,p)*GU(s,i,q) for i in range(5-s))
assert all(0<ex(p) for p in range(nb()))
assert all(0<GW(s,i,i) for s in range(2) for i in range(5))
assert show(NR+sum((DM(0,p,q)+DM(1,p,q))*(sum(TK(p,q,k) for k in range(3))/2-sum(ZZ(a)*VN(p,q,a) for a in range(4))) for p in range(nb()) for q in range(nb()))+sum(((DM(0,p,q)+DM(1,p,q))*(DM(0,r,s)+DM(1,r,s))-DM(0,p,s)*DM(0,q,r)-DM(1,p,s)*DM(1,q,r))*ER(p,q,r,s) for p in range(nb()) for q in range(nb()) for r in range(nb()) for s in range(nb()))/2) < -30.54405

def ql(i: Nat) -> Nat: ...
def qk(i: Nat) -> Nat: ...
def qj(i: Nat) -> Nat: ...
def CM(a: Nat,i: Nat,j: Nat) -> Real: ...
def MM(a: Nat,i: Nat,j: Nat) -> Real: ...
def ps(a: Nat,k: Nat) -> Real: ...
def ts(k: Nat) -> Real: ...
def tl(n: Nat,b: Real,t: Real) -> Real:
    return 1/b if n==0 else (t**n+n*tl(n-1,b,t))/b
def kap(a: Nat,n: Nat) -> Real:
    return ZZ(a)/(real(n)+1)
@table(8,8,4,17)
def mom(n: Nat,m: Nat,a: Nat,d: Nat) -> Real:
    return sum(ps(a,k)*(tl(d,kap(a,n)+kap(a,m),ts(k))*exp(-(kap(a,n)+kap(a,m))*ts(k))) for k in range(325))
def lco(a: Nat,l: Nat,j: Nat,i: Nat) -> Real:
    return sqrt(ZZ(a))/(real(j)+l+1)*(2*kap(a,j+l))**(l+1)*sqrt(factorial(j)/factorial(j+2*l+1))*((-1)**i*choose(j+(2*l+1),i+(2*l+1))/factorial(i))*(2*kap(a,j+l))**i
@table(4,204,204)
def GG(a: Nat,p: Nat,q: Nat) -> Real:
    return sum(lco(a,ql(p),qj(p),i)*lco(a,ql(q),qj(q),j)*mom(qj(p)+ql(p),qj(q)+ql(q),a,2+ql(p)+i+ql(q)+j) for i in range(qj(p)+1) for j in range(qj(q)+1)) if ql(p)==ql(q) and qk(p)==qk(q) else 0
@table(4,204,204)
def GC(a: Nat,p: Nat,j: Nat) -> Real:
    return sum(GG(a,p,q)*CM(a,q,j) for q in range(204))
def dep(a: Nat,i: Nat) -> Real:
    return -0.155+kap(a,qj(i)+ql(i))**2/2
assert all(qk(i)<=2*ql(i) and qj(i)+ql(i)<8 for i in range(204))
assert all(i==j or ql(i)!=ql(j) or qk(i)!=qk(j) or qj(i)!=qj(j) for i in range(204) for j in range(204))
assert all(0<=ts(k) for k in range(325))
assert all(psd(204,lambda i,j: sum(MM(a,k,i)*MM(a,k,j) for k in range(30))+2*CM(a,i,j)-sum(CM(a,p,i)*GC(a,p,j) for p in range(204))-(dep(a,i) if i==j else 0)) for a in range(4))
assert all(0.01<=sum(ps(a,k) if k<=j else 0 for k in range(325)) for a in range(4) for j in range(325))
assert all(ts(k)<=ts(j) for j in range(325) for k in range(j+1))
assert ts(0)<=0

def nn() -> Nat: ...
def shift() -> Real: ...
def ra(a: Nat) -> Real: ...
def rb(a: Nat) -> Real: ...
def cq(a: Nat) -> Real: ...
def cv(a: Nat) -> Real: ...
def wid(i: Nat) -> Real: ...
def kind(i: Nat) -> Nat: ...
def child(i: Nat) -> Nat: ...
def blo(i: Nat,a: Nat) -> Real: ...
def bhi(i: Nat,a: Nat) -> Real: ...
def lam(i: Nat,a: Nat) -> Real: ...
def sof(m: Real,r: Real) -> Real:
    return 2*m/sqrt(pi)*boys(0,m**2*r**2)
def cut(a: Nat,r: Real) -> Real:
    return 1 if r<=ra(a) else 0 if rb(a)<=r else cos(pi/2*((r-ra(a))/(rb(a)-ra(a))))**2
def cL(i: Nat,a: Nat) -> Real:
    return cut(a,bhi(i,a)) if bhi(i,a)<64 else 0
def cH(i: Nat,a: Nat) -> Real:
    return cut(a,blo(i,a))
def uB(a: Nat,l: Real,h: Real) -> Real:
    return 1/max(0.01,sum(ps(a,k) if ts(k)<l or ts(k)<=0 else 0 if h<=ts(k) and h<64 else min(ps(a,k),0) for k in range(325)))
def gH(i: Nat,a: Nat) -> Real:
    return 0 if rb(a)<blo(i,a) or (bhi(i,a)<ra(a) and bhi(i,a)<64) else (pi/2/(rb(a)-ra(a)))**2/2
def stp(i: Nat,a: Nat,f: Real) -> Real:
    d=uB(a,blo(i,a),bhi(i,a))-f
    return gH(i,a)+f+max(cL(i,a)*d,cH(i,a)*d)
def mL(i: Nat,a: Nat) -> Real:
    return (1 if a==0 else cL(i,a))*prod(1-cH(i,b) if a<b else 1 for b in range(4))
assert all(0<cv(k) and 0<=cq(k) for k in range(24))
assert all(ra(a)<rb(a) for a in range(4))
assert 0<nn() and all(blo(0,a)<=0 and 64<=bhi(0,a) for a in range(4))
assert all(0<=blo(i,a) for i in range(nn()) for a in range(4))
assert all(kind(i)==4 or kind(i)==5 or (i<child(i) and child(i)+1<nn() and blo(child(i)+1,kind(i))<=bhi(child(i),kind(i)) and all(blo(child(i),a)==blo(i,a) and bhi(child(i)+1,a)==bhi(i,a) and (a==kind(i) or (bhi(child(i),a)==bhi(i,a) and blo(child(i)+1,a)==blo(i,a))) for a in range(4))) for i in range(nn()))
assert all(kind(i)!=5 or (0<=sum(lam(i,a) for a in range(4)) and all(lam(i,a)<=0 or bhi(i,a)<64 for a in range(4)) and sum(lam(i,a) for a in range(4))*sum(lam(i,a)*(blo(i,a) if lam(i,a)<=0 else bhi(i,a))**2 for a in range(4))<sum(lam(i,a)*lam(i,b)*DD(a,b) for a in range(4) for b in range(a))) for i in range(nn()))
assert all(kind(i)!=4 or (0<wid(i) and all(0<blo(i,a) or 1<=mL(i,a) for a in range(4)) and shift()+stp(i,3,stp(i,2,stp(i,1,uB(0,blo(i,0),bhi(i,0)))))+sum((1-mL(i,a))*ZZ(a)/blo(i,a) if 0<blo(i,a) else 0 for a in range(4))<=sum(cq(k)*sof(1/sqrt(wid(i)+cv(k)),bhi(i,k//6)) if 0<cq(k) and bhi(i,k//6)<64 else 0 for k in range(24))-1/sqrt(2*pi*wid(i))) for i in range(nn()))

TR=sum(MM(a,k,i)**2 for a in range(4) for k in range(30) for i in range(204))
SE=sum(cq(a)*sof(1/sqrt(cv(a)+cv(b)),sqrt(0 if a//6==b//6 else DD(a//6,b//6)))*cq(b) for a in range(24) for b in range(24))
assert -37.5567<=show(NR-SE/2+9*(shift()-0.155)-2*TR)
```

The certificate's arrays, by value or by size: blo: 2756525 × 4; bhi: 2756525 × 4; kind: 2756525; child: 2756525; wid: 2756525; lam: 2756525 × 4; nn = 2756525; nb = 48; ex: 48; ctr: 48 × 3; orb: 2 × 5 × 48; ql: 204; qk: 204; qj: 204; CM: 4 × 204 × 204; MM: 4 × 30 × 204; ps: 4 × 325; ts: 325; ra = [0.0498049259185791, 0.0498049259185791, 0.4082033634185791, 0.4082033634185791]; rb = [1.520996332168579, 1.520996332168579, 3.808105707168579, 3.808105707168579]; cq: 24; cv: 24; shift = -1.1351152943298395.

The calls to `show` printed:

```text
[-30.54405328860957618899618 +/- 4.26e-24]
[-37.55662651544406177337447 +/- 7.60e-25]
```

## Proof

Comments that start with `-->` or `/->` are Lean's own output: what is new in the first goal and its hypotheses before the next tactic, apart from very long entries. In them, … is a subterm that hasn't changed since that goal or hypothesis was last shown.

```lean
-- Left out here: 1356 repetitive declarations (Config, unit, unitOf, …, admits_confined).
section
open QM Numerics in
noncomputable def RR (a:ℕ):Space := !₂[XX a 0,XX a 1,XX a 2]
theorem nuc_eq : nuclei=QM.nucleiOf 4 Numerics.ZZ Numerics.XX := rfl
theorem nr_eq : nuclearRepulsion nuclei=Numerics.NR := by
  rw [nuc_eq,QM.nuclearRepulsion_nucleiOf];/-> ⊢ ∑ a ∈ Finset.range 4, ∑ b ∈ Finset.range a, Numerics.ZZ a * Numerics.ZZ b / √(∑ k ∈ Finset.range 3, (Numerics.XX a k - Numerics.XX b k) ^ 2) = Numerics.NR -/ rfl
end

-- Module Up
def Up.Facts : Prop :=
  (∀ «p» : ℕ, «p» < (Numerics.«nb») → ((0 : ℝ) < (Numerics.«ex» «p»))) ∧
  (∀ «s» : ℕ, «s» < (2 : ℕ) → (∀ «i» : ℕ, «i» < (5 : ℕ) → ((0 : ℝ) < (Numerics.«GW» «s» «i» «i»)))) ∧
  ((((Numerics.«NR» + (∑ «p» ∈ Finset.range (Numerics.«nb»), (∑ «q» ∈ Finset.range (Numerics.«nb»), … (the rest restates the numerics in Lean)
section
section
open QM Numerics Finset
noncomputable def bas (p:ℕ) := gto (ex p) (.toLp 2 fun k=>ctr p k) (fun _=>0)
theorem upper (h:Up.Facts) : quantity < -30.54405 := by
  obtain ⟨h1,h2,h3,-⟩:=h
  --> h1 : ∀ p < nb, 0 < ex p;  h2 : ∀ s < 2, ∀ i < 5, 0 < GW s i i
  --> h3 : NR + ∑ p ∈ range nb, ∑ q ∈ range nb, (DM 0 p q + DM 1 p q) * ((∑ k ∈ range 3, TK p q k) / 2 - ∑ a ∈ range 4, ZZ a * VN p q a) + (∑ p ∈ range nb, ∑ q ∈ range nb, ∑ r ∈ range nb, ∑ s ∈ range nb, ((DM 0 p q + DM 1 p q) * (DM 0 r s + DM 1 r s) - DM 0 p s * DM 0 q r - DM 1 p s * DM 1 q r) * ER p q r s) / 2 < -30.54405
  have hb:∀p<nb,Trial (bas p):=fun p hp=>by have:=h1 p hp;unfold bas;/-> p : ℕ;  hp : p < nb;  this : 0 < ex p  ⊢ Trial (gto (ex p) (WithLp.toLp 2 fun k => ctr p ↑k) fun x => 0) -/ fun_prop (disch:=assumption)
  have pos {p q} (hp:p<nb) (hq:q<nb):=add_pos (h1 p hp) (h1 q hq)
  --> pos : ∀ {p q : ℕ}, p < nb → q < nb → 0 < ex p + ex q
  have ho (s) (hs:s<2):Orbitals (5-s) (combine nb bas (GU s)):=by
    refine orbitals_of_gramSchmidt hb SS (orb s) (GW s) ?_ ?_ ?_ (fun i hi=>h2 s hs i (by omega))
    --> ⊢ ∀ p < nb, ∀ q < nb, ∫ (y : Space), bas p y * bas q y = SS p q
    · intro p hp q hq
      --> p : ℕ;  hp : p < nb;  q : ℕ;  hq : q < nb
      rw [bas,bas,gto_overlap (pos hp hq),SS,prod_range];/-> ⊢ ∏ k, qm_overlap (ex p) ((WithLp.toLp 2 fun k => ctr p ↑k).ofLp k) 0 (ex q) ((WithLp.toLp 2 fun k => ctr q ↑k).ofLp k) 0 = ∏ i, ov p q ↑i -/ rfl
    --> ⊢ ∀ j < 5 - s, ∀ i ≤ j, GW s i j = ∑ p ∈ range nb, orb s j p * ∑ q ∈ range nb, SS p q * orb s i q - ∑ k ∈ range i, GW s k j * GW s k i / GW s k k
    · intro j _ i _;/-> j : ℕ;  a✝¹ : j < 5 - s;  i : ℕ;  a✝ : i ≤ j -/ rw [GW]
    --> ⊢ ∀ (i p : ℕ), GU s i p = (orb s i p - ∑ k ∈ range i, GW s k i / √(GW s k k) * GU s k p) / √(GW s i i)
    · intro i p;/-> i p : ℕ -/ rw [GU]
  have o:=occupy_spec (N:=9) (ho 0 (by omega)) (ho 1 (by omega)) rfl
  --> o : Trial (occupy 9 (5 - 0) (combine nb bas (GU 0)) (combine nb bas (GU 1))) ∧ Pauli (5 - 0) (occupy 9 (5 - 0) (combine nb bas (GU 0)) (combine nb bas (GU 1))) ∧ ∫ (x : Config 9), occupy 9 (5 - 0) (combine nb bas (GU 0)) (combine nb bas (GU 1)) x ^ 2 = 1
  have d:=(elements_molecule 9 5 nuclei).density hb (P:=DM 0) (Q:=DM 1) (ho 0 (by omega)) (ho 1 (by omega)) rfl (fun _ _=>rfl) (fun _ _=>rfl)
  refine (regular_molecule 9 5 nuclei).groundEnergy_lt ((smoothable_pauli 5).admits o.1 o.2.1) ?_
  --> ⊢ (molecule 9 5 nuclei).energy (occupy 9 (5 - 0) (combine nb bas (GU 0)) (combine nb bas (GU 1))) < -30.54405 * ∫ (x : Config 9), occupy 9 (5 - 0) (combine nb bas (GU 0)) (combine nb bas (GU 1)) x ^ 2
  rw [o.2.2,mul_one,←form_self]
  --> ⊢ form (molecule 9 5 nuclei) … (occupy 9 (5 - 0) (combine nb bas (GU 0)) (combine nb bas (GU 1))) < -30.54405
  refine lt_of_eq_of_lt (d.trans ?_) h3
  refine congrArg₂ _ (congrArg₂ _ nr_eq ?_) (congrArg (·/(2:ℝ)) ?_)
  --> ⊢ ∑ p ∈ range nb, ∑ q ∈ range nb, (DM 0 p q + DM 1 p q) * form₁ (fun y => -(List.map (fun n => n.1 / ‖y - n.2‖) nuclei).sum) (bas p) (bas q) = ∑ p ∈ range nb, ∑ q ∈ range nb, (DM 0 p q + DM 1 p q) * ((∑ k ∈ range 3, TK p q k) / 2 - ∑ a ∈ range 4, ZZ a * VN p q a)
  · refine sum_congr rfl fun p hp=>sum_congr rfl fun q hq=>congrArg _ ?_
    --> p : ℕ;  hp : p ∈ range nb;  q : ℕ;  hq : q ∈ range nb
    --> ⊢ … = (∑ k ∈ range 3, TK p q k) / 2 - ∑ a ∈ range 4, ZZ a * VN p q a
    rw [mem_range] at hp hq
    --> hp : p < nb;  hq : q < nb
    have a1:=hb p hp
    --> a1 : Trial (bas p)
    have a2:=hb q hq
    --> a2 : Trial (bas q)
    have v (a):∫x,1/‖x-RR a‖*(bas p x*bas q x)=VN p q a:=by
      rw [bas,bas,gto_coulomb (pos hp hq)]
      --> ⊢ (2 * Real.pi / (ex p + ex q) * hermiteSum (ex p) (WithLp.toLp 2 fun k => ctr p ↑k) (fun x => 0) (ex q) (WithLp.toLp 2 fun k => ctr q ↑k) (fun x => 0) fun t => hermiteCoulomb 0 (ex p + ex q) t (productCentre (ex p) (WithLp.toLp 2 fun k => ctr p ↑k) (ex q) (WithLp.toLp 2 fun k => ctr q ↑k) - RR a)) = VN p q a
      simp only [hermiteSum,hermiteCoulomb_eq,Nat.zero_add,sum_range_one];rfl
    have t (k:Fin 3):∫x,pd (unit k) (bas p) x*pd (unit k) (bas q) x=TK p q k:=by
      rw [bas,bas,gto_slopes (pos hp hq),TK,prod_range];simp only [Fin.val_inj];/-> ⊢ (∏ x, if x = k then qm_slopes (ex p) (ctr p ↑x) 0 (ex q) (ctr q ↑x) 0 else qm_overlap (ex p) (ctr p ↑x) 0 (ex q) (ctr q ↑x) 0) = ∏ x, if x = k then qm_slopes (ex p) (ctr p ↑x) 0 (ex q) (ctr q ↑x) 0 else ov p q ↑x -/ rfl
    have e (y:Space):(nuclei.map fun n=>n.1/‖y-n.2‖).sum=∑a∈range 4,ZZ a*(1/‖y-RR a‖):=by
      simp only [nuc_eq,sum_nucleiOf,mul_one_div,RR]
    simp only [e]
    --> ⊢ form₁ (fun y => -∑ a ∈ range 4, ZZ a * (1 / ‖y - RR a‖)) (bas p) (bas q) = …
    rw [form₁_eq (by fun_prop) a1 a2]
    --> ⊢ ∑ k, (∫ (x : Space), pd (unit k) (bas p) x * pd (unit k) (bas q) x) / 2 + ∫ (x : Space), (-∑ a ∈ range 4, ZZ a * (1 / ‖x - RR a‖)) * (bas p x * bas q x) = …
    simp only [t,neg_mul,sum_mul,mul_assoc,integral_neg]
    --> ⊢ ∑ x, TK p q ↑x / 2 + -∫ (a : Space), ∑ x ∈ range 4, ZZ x * (1 / ‖a - RR x‖ * (bas p a * bas q a)) = …
    rw [integral_finsetSum _ (fun _ _=>by fun_prop)]
    --> ⊢ ∑ x, TK p q ↑x / 2 + -∑ i ∈ range 4, ∫ (a : Space), ZZ i * (1 / ‖a - RR i‖ * (bas p a * bas q a)) = …
    simp only [integral_const_mul,v,sum_range,sum_div,sub_eq_add_neg (_:ℝ)]
  --> ⊢ ∑ p ∈ range nb, ∑ q ∈ range nb, ∑ r ∈ range nb, ∑ s ∈ range nb, ((DM 0 p q + DM 1 p q) * (DM 0 r s + DM 1 r s) - DM 0 p s * DM 0 q r - DM 1 p s * DM 1 q r) * ∫ (y : Space) (z : Space), (bas p * bas q) y * (bas r * bas s) z / ‖y - z‖ = ∑ p ∈ range nb, ∑ q ∈ range nb, ∑ r ∈ range nb, ∑ s ∈ range nb, ((DM 0 p q + DM 1 p q) * (DM 0 r s + DM 1 r s) - DM 0 p s * DM 0 q r - DM 1 p s * DM 1 q r) * ER p q r s
  · refine sum_congr rfl fun p hp=>sum_congr rfl fun q hq=>sum_congr rfl fun r hr=>sum_congr rfl fun s hs=>congrArg _ ?_
    --> p : ℕ;  hp : p ∈ range nb;  q : ℕ;  hq : q ∈ range nb;  r : ℕ;  hr : r ∈ range nb;  s : ℕ
    --> hs : s ∈ range nb
    --> ⊢ ∫ (y : Space) (z : Space), (bas p * bas q) y * (bas r * bas s) z / ‖y - z‖ = ER p q r s
    rw [mem_range] at hp hq hr hs
    --> hp : p < nb;  hq : q < nb;  hr : r < nb;  hs : s < nb
    simp only [Pi.mul_apply,bas]
    --> ⊢ ∫ (y : Space) (z : Space), gto (ex p) (WithLp.toLp 2 fun k => ctr p ↑k) (fun x => 0) y * gto (ex q) (WithLp.toLp 2 fun k => ctr q ↑k) (fun x => 0) y * (gto (ex r) (WithLp.toLp 2 fun k => ctr r ↑k) (fun x => 0) z * gto (ex s) (WithLp.toLp 2 fun k => ctr s ↑k) (fun x => 0) z) / ‖y - z‖ = ER p q r s
    rw [gto_repulsion (pos hp hq) (pos hr hs)]
    simp only [hermiteSum,hermiteCoulomb_eq,Nat.zero_add,sum_range_one];rfl
end
end

-- Module At
def At.Facts : Prop :=
  (∀ «i» : ℕ, «i» < (204 : ℕ) → (((Numerics.«qk» «i») ≤ ((2 : ℕ) * (Numerics.«ql» «i»))) ∧ (((Numerics.«qj» «i») + (Numerics.«ql» «i»)) < (8 : ℕ)))) ∧
  (∀ «i» : ℕ, «i» < (204 : ℕ) → (∀ «j» : ℕ, «j» < (204 : ℕ) → ((«i» = «j») ∨ (((Numerics.«ql» «i») ≠ (Numerics.«ql» «j»)) ∨ … (the rest restates the numerics in Lean)
section
noncomputable section
open QM Numerics Finset
lemma zpos (a):0<ZZ a:=by unfold ZZ;/-> ⊢ 0 < if a = 0 then 5 else if a = 1 then 1 else 2 -/ split_ifs <;> norm_num
lemma kpos (a n):0<kap a n:=by have:=zpos a;unfold kap;/-> this : 0 < ZZ a  ⊢ 0 < ZZ a / (↑n + 1) -/ positivity
def PP (a:ℕ) (r:ℝ):ℝ:=∑k∈range 325,if ts k<r then ps a k else 0
def UU (a:ℕ) (r:ℝ):ℝ:=1/max 0.01 (PP a r)
lemma mPP (a):Measurable (PP a):=Finset.measurable_sum _ fun k _=>Measurable.ite measurableSet_Ioi measurable_const measurable_const
lemma slowb {f:Space→ℝ} (m:Measurable f) (C:ℝ) (h:∀x,|f x|≤C):Slow f:=by
  first | exact ⟨m,0,C,by simpa using h⟩ | exact ⟨m,C,0,by simpa using h⟩
@[fun_prop] lemma sPP (a) (c:Space):Slow fun x=>PP a ‖x-c‖:=
  slowb ((mPP a).comp (by fun_prop)) (∑k∈range 325,|ps a k|) fun x=>(abs_sum_le_sum_abs _ _).trans (sum_le_sum fun k _=>by split_ifs <;> simp)
def Ux (a:ℕ) (x:Space):=UU a ‖x-RR a‖
@[fun_prop] lemma sUU (a):Slow (Ux a):=by
  have:=mPP a
  --> this : Measurable (PP a)
  unfold Ux UU
  --> ⊢ Slow fun x => 1 / max 1e-2 (PP a ‖x - RR a‖)
  refine slowb (by fun_prop) (1/0.01) fun x=>?_
  --> x : Space  ⊢ |1 / max 1e-2 (PP a ‖x - RR a‖)| ≤ 1 / 1e-2
  rw [abs_of_pos (by positivity)]
  --> ⊢ 1 / max 1e-2 (PP a ‖x - RR a‖) ≤ 1 / 1e-2
  exact one_div_le_one_div_of_le (by norm_num) (le_max_left _ _)
lemma ipe (n:ℕ) {b:ℝ} (hb:0<b):IntegrableOn (fun r:ℝ=>r^n*Real.exp (-b*r)) (Set.Ioi 0):=by
  simpa using integrableOn_rpow_mul_exp_neg_mul_rpow (s:=n) (p:=1) (by linarith [n.cast_nonneg (α:=ℝ)]) (by norm_num) hb
lemma tail_eq (n:ℕ) {b t:ℝ} (hb:0<b) (ht:0≤t):∫r in Set.Ioi t,r^n*Real.exp (-b*r)=tl n b t*Real.exp (-b*t):=by
  have I (n):=(ipe n hb).mono_set (Set.Ioi_subset_Ioi ht)
  --> I : ∀ (n : ℕ), IntegrableOn (fun r => r ^ n * Real.exp (-b * r)) (Set.Ioi t) volume
  have K (n:ℕ):n*(∫r in Set.Ioi t,r^(n-1)*Real.exp (-b*r))-b*(∫r in Set.Ioi t,r^n*Real.exp (-b*r))=0-t^n*Real.exp (-b*t):=by
    rw [←integral_const_mul,←integral_const_mul,←integral_sub ((I _).const_mul _) ((I _).const_mul _)]
    --> ⊢ ∫ (a : ℝ) in Set.Ioi t, ↑n * (a ^ (n - 1) * Real.exp (-b * a)) - b * (a ^ n * Real.exp (-b * a)) = 0 - t ^ n * Real.exp (-b * t)
    refine integral_Ioi_of_hasDerivAt_of_tendsto' (f:=fun r=>r^n*Real.exp (-b*r)) (fun x _=>?_) (((I _).const_mul _).sub ((I _).const_mul _)) ?_
    --> x : ℝ;  x✝ : x ∈ Set.Ici t
    --> ⊢ HasDerivAt (fun r => r ^ n * Real.exp (-b * r)) (↑n * (x ^ (n - 1) * Real.exp (-b * x)) - b * (x ^ n * Real.exp (-b * x))) x
    · exact ((hasDerivAt_pow n x).mul ((hasDerivAt_id' x).const_mul (-b)).exp).congr_deriv (by ring)
    --> ⊢ Filter.Tendsto (fun r => r ^ n * Real.exp (-b * r)) Filter.atTop (nhds 0)
    · simpa using tendsto_rpow_mul_exp_neg_mul_atTop_nhds_zero n b hb
  induction n with
  --> ⊢ ∫ (r : ℝ) in Set.Ioi t, r ^ 0 * Real.exp (-b * r) = tl 0 b t * Real.exp (-b * t)
  | zero => have:=K 0;rw [tl,if_pos rfl,div_mul_eq_mul_div,eq_div_iff hb.ne'];push_cast at this;/-> this : (0 * ∫ (r : ℝ) in Set.Ioi t, r ^ 0 * Real.exp (-b * r)) - b * ∫ (r : ℝ) in Set.Ioi t, r ^ 0 * Real.exp (-b * r) = 0 - t ^ 0 * Real.exp (-b * t)  ⊢ (∫ (r : ℝ) in Set.Ioi t, r ^ 0 * Real.exp (-b * r)) * b = 1 * Real.exp (-b * t) -/ linear_combination -this
  | succ n ih =>
    --> ih : ∫ (r : ℝ) in Set.Ioi t, r ^ n * Real.exp (-b * r) = tl n b t * Real.exp (-b * t)
    --> ⊢ ∫ (r : ℝ) in Set.Ioi t, r ^ (n + 1) * Real.exp (-b * r) = tl (n + 1) b t * Real.exp (-b * t)
    have:=K (n+1)
    --> this : (↑(n + 1) * ∫ (r : ℝ) in Set.Ioi t, r ^ (n + 1 - 1) * Real.exp (-b * r)) - b * ∫ (r : ℝ) in Set.Ioi t, r ^ (n + 1) * Real.exp (-b * r) = 0 - t ^ (n + 1) * Real.exp (-b * t)
    rw [tl,if_neg (by omega),div_mul_eq_mul_div,eq_div_iff hb.ne']
    --> ⊢ (∫ (r : ℝ) in Set.Ioi t, r ^ (n + 1) * Real.exp (-b * r)) * b = (t ^ (n + 1) + ↑(n + 1) * tl (n + 1 - 1) b t) * Real.exp (-b * t)
    simp only [Nat.add_sub_cancel,ih] at this ⊢;/-> this : ↑(n + 1) * (tl n b t * Real.exp (-b * t)) - … = 0 - t ^ (n + 1) * Real.exp (-b * t)  ⊢ … = (t ^ (n + 1) + ↑(n + 1) * tl n b t) * Real.exp (-b * t) -/ linear_combination -this
lemma mom_eq (h:At.Facts) (n m a d):IntegrableOn (fun r=>PP a r*(r^d*Real.exp (-(kap a n+kap a m)*r))) (Set.Ioi 0) ∧ ∫r in Set.Ioi 0,PP a r*(r^d*Real.exp (-(kap a n+kap a m)*r))=mom n m a d:=by
  have hb:=add_pos (kpos a n) (kpos a m)
  --> hb : 0 < kap a n + kap a m
  unfold mom
  --> ⊢ … ∧ … = ∑ k ∈ range 325, ps a k * (tl d (kap a n + kap a m) (ts k) * Real.exp (-(kap a n + kap a m) * ts k))
  generalize kap a n+kap a m=b at *
  --> b : ℝ;  hb : 0 < b
  --> ⊢ IntegrableOn (fun r => PP a r * (r ^ d * Real.exp (-b * r))) (Set.Ioi 0) volume ∧ ∫ (r : ℝ) in Set.Ioi 0, PP a r * (r ^ d * Real.exp (-b * r)) = ∑ k ∈ range 325, ps a k * (tl d b (ts k) * Real.exp (-b * ts k))
  have e (r):PP a r*(r^d*Real.exp (-b*r))=∑k∈range 325,ps a k*(Set.Ioi (ts k)).indicator (fun r=>r^d*Real.exp (-b*r)) r:=by
    simp [PP,sum_mul,Set.indicator]
  have I (k) (_:k∈range 325):=(Integrable.indicator (ipe d hb) (measurableSet_Ioi (a:=ts k))).const_mul (ps a k)
  --> I : ∀ k ∈ range 325, Integrable (fun x => ps a k * (Set.Ioi (ts k)).indicator (fun r => r ^ d * Real.exp (-b * r)) x) (volume.restrict (Set.Ioi 0))
  simp only [e]
  --> ⊢ IntegrableOn (fun r => ∑ k ∈ range 325, ps a k * (Set.Ioi (ts k)).indicator (fun r => r ^ d * Real.exp (-b * r)) r) (Set.Ioi 0) volume ∧ ∫ (r : ℝ) in Set.Ioi 0, ∑ k ∈ range 325, ps a k * (Set.Ioi (ts k)).indicator (fun r => r ^ d * Real.exp (-b * r)) r = …
  refine ⟨integrable_finsetSum _ I,(integral_finsetSum _ I).trans (sum_congr rfl fun k hk=>?_)⟩
  --> k : ℕ;  hk : k ∈ range 325  ⊢ ∫ (a_1 : ℝ) in Set.Ioi 0, ps a k * (Set.Ioi (ts k)).indicator … a_1 = …
  have t:=h.2.2.1 k (mem_range.1 hk)
  --> t : 0 ≤ ts k
  rw [integral_const_mul,setIntegral_indicator measurableSet_Ioi,Set.Ioi_inter_Ioi,max_eq_right t,tail_eq d hb t]
def qq (i:ℕ):ℕ×ℤ×ℕ:=(ql i,(qk i:ℤ)-ql i,qj i)
def ff (a i:ℕ) (x:Space):=hydrogenState (ZZ a) (qq i) (x-RR a)
lemma qmem (h:At.Facts) (i:Fin 204):qq i∈hydrogenShells 8:=by
  have:=h.1 i i.2
  --> this : qk ↑i ≤ 2 * ql ↑i ∧ qj ↑i + ql ↑i < 8
  simp [hydrogenShells,qq];/-> ⊢ (ql ↑i < 8 ∧ (↑(ql ↑i) ≤ ↑(qk ↑i) + 8 ∧ ↑(qk ↑i) ≤ 8 + ↑(ql ↑i)) ∧ qj ↑i < 8) ∧ (↑(qk ↑i) - ↑(ql ↑i)).natAbs ≤ ql ↑i ∧ qj ↑i + ql ↑i < 8 -/ omega
lemma qinj (h:At.Facts) (i j:Fin 204):qq i=qq j↔i=j:=by
  refine ⟨fun e=>?_,fun e=>e▸rfl⟩
  --> e : qq ↑i = qq ↑j  ⊢ i = j
  have:=h.2.1 i i.2 j j.2
  --> this : ↑i = ↑j ∨ ql ↑i ≠ ql ↑j ∨ qk ↑i ≠ qk ↑j ∨ qj ↑i ≠ qj ↑j
  simp [qq] at e;/-> e : ql ↑i = ql ↑j ∧ ↑(qk ↑i) - ↑(ql ↑i) = ↑(qk ↑j) - ↑(ql ↑j) ∧ qj ↑i = qj ↑j -/ omega
lemma tff (h:At.Facts) (a) (i:Fin 204):Trial (ff a i):=by
  have:=trial_hydrogenState (zpos a) (qmem h i)
  --> this : Trial (hydrogenState (ZZ a) (qq ↑i))
  unfold ff;/-> ⊢ Trial fun x => hydrogenState (ZZ a) (qq ↑i) (x - RR a) -/ fun_prop
lemma off (h:At.Facts) (a) (i j:Fin 204):∫x,ff a i x*ff a j x=if i=j then 1 else 0:=by
  refine (integral_sub_right_eq_self (fun x=>hydrogenState (ZZ a) (qq i) x*hydrogenState (ZZ a) (qq j) x) (RR a)).trans ?_
  --> ⊢ ∫ (x : Space), hydrogenState (ZZ a) (qq ↑i) x * hydrogenState (ZZ a) (qq ↑j) x ∂volume = if i = j then 1 else 0
  simp only [hydrogenState_orthonormal (zpos a) (qmem h i) (qmem h j),qinj h]
lemma rad_eq (a l j r):radialHydrogen (ZZ a) l j r=∑i∈range (j+1),lco a l j i*r^(l+i)*Real.exp (-kap a (j+l)*r):=by
  simp only [radialHydrogen,radialSturmian,laguerre,mul_sum,sum_mul,lco,kap,Nat.cast_add]
  refine sum_congr rfl fun i _=>?_
  --> i : ℕ;  x✝ : i ∈ range (j + 1)  ⊢ (long)
  rw [mul_pow _ r];ring
lemma gff (h:At.Facts) (a) (p q:Fin 204):∫x,PP a ‖x-RR a‖*ff a p x*ff a q x=GG a p q:=by
  refine (integral_sub_right_eq_self (fun x=>PP a ‖x‖*hydrogenState (ZZ a) (qq p) x*hydrogenState (ZZ a) (qq q) x) (RR a)).trans ?_
  --> ⊢ ∫ (x : Space), PP a ‖x‖ * hydrogenState (ZZ a) (qq ↑p) x * hydrogenState (ZZ a) (qq ↑q) x ∂volume = GG a ↑p ↑q
  have t1:=trial_hydrogenState (zpos a) (qmem h p)
  --> t1 : Trial (hydrogenState (ZZ a) (qq ↑p))
  have t2:=trial_hydrogenState (zpos a) (qmem h q)
  --> t2 : Trial (hydrogenState (ZZ a) (qq ↑q))
  have I:∀w:Space→ℝ,Slow w→Integrable fun x=>w x*hydrogenState (ZZ a) (qq p) x*hydrogenState (ZZ a) (qq q) x:=fun w hw=>by fun_prop
  replace I:=I _ (sPP a 0)
  --> I : Integrable (fun x => PP a ‖x - 0‖ * hydrogenState (ZZ a) (qq ↑p) x * hydrogenState (ZZ a) (qq ↑q) x) volume
  have e (R l m) (x:Space):PP a ‖x‖*timesHarmonic R l m x=timesHarmonic (fun r=>PP a r*R r) l m x:=(mul_assoc ..).symm
  simp only [sub_zero,Hydrogen.state_eq,e] at I ⊢
  --> I : Integrable (fun x => timesHarmonic (fun r => PP a r * radialHydrogen (ZZ a) (qq ↑p).1 (qq ↑p).2.2 r) (qq ↑p).1 (qq ↑p).2.1 x * timesHarmonic (radialHydrogen (ZZ a) (qq ↑q).1 (qq ↑q).2.2) (qq ↑q).1 (qq ↑q).2.1 x) volume
  --> ⊢ ∫ (x : Space), timesHarmonic (fun r => PP a r * radialHydrogen (ZZ a) (qq ↑p).1 (qq ↑p).2.2 r) (qq ↑p).1 (qq ↑p).2.1 x * timesHarmonic (radialHydrogen (ZZ a) (qq ↑q).1 (qq ↑q).2.2) (qq ↑q).1 (qq ↑q).2.1 x ∂volume = GG a ↑p ↑q
  rw [integral_timesHarmonic_mul_timesHarmonic (Hydrogen.valid (qmem h p)) (Hydrogen.valid (qmem h q)) I,GG]
  --> ⊢ (if (qq ↑p).1 = (qq ↑q).1 ∧ (qq ↑p).2.1 = (qq ↑q).2.1 then ∫ (r : ℝ) in Set.Ioi 0, r ^ 2 * (… * radialHydrogen (ZZ a) (qq ↑q).1 (qq ↑q).2.2 r) else 0) = if ql ↑p = ql ↑q ∧ qk ↑p = qk ↑q then ∑ i ∈ range (qj ↑p + 1), ∑ j ∈ range (qj ↑q + 1), lco a (ql ↑p) (qj ↑p) i * lco a (ql ↑q) (qj ↑q) j * mom (qj ↑p + ql ↑p) (qj ↑q + ql ↑q) a (2 + ql ↑p + i + ql ↑q + j) else 0
  refine if_congr (by simp only [qq];omega) ?_ rfl
  --> ⊢ ∫ (r : ℝ) in Set.Ioi 0, r ^ 2 * (PP a r * radialHydrogen (ZZ a) (qq ↑p).1 (qq ↑p).2.2 r * radialHydrogen (ZZ a) (qq ↑q).1 (qq ↑q).2.2 r) = ∑ i ∈ range (qj ↑p + 1), ∑ j ∈ range (qj ↑q + 1), lco a (ql ↑p) (qj ↑p) i * lco a (ql ↑q) (qj ↑q) j * mom (qj ↑p + ql ↑p) (qj ↑q + ql ↑q) a (2 + ql ↑p + i + ql ↑q + j)
  simp only [←(mom_eq h _ _ _ _).2,←integral_const_mul]
  --> ⊢ … = ∑ x ∈ range (qj ↑p + 1), ∑ x_1 ∈ range (qj ↑q + 1), ∫ (a_1 : ℝ) in Set.Ioi 0, lco a (ql ↑p) (qj ↑p) x * lco a (ql ↑q) (qj ↑q) x_1 * (PP a a_1 * (a_1 ^ (2 + ql ↑p + x + ql ↑q + x_1) * Real.exp (-(kap a (qj ↑p + ql ↑p) + kap a (qj ↑q + ql ↑q)) * a_1)))
  rw [←sum_product',←integral_finsetSum _ fun _ _=>(mom_eq h _ _ _ _).1.const_mul _]
  --> ⊢ … = ∫ (a_1 : ℝ) in Set.Ioi 0, ∑ i ∈ range (qj ↑p + 1) ×ˢ range (qj ↑q + 1), lco a (ql ↑p) (qj ↑p) i.1 * lco a (ql ↑q) (qj ↑q) i.2 * (PP a a_1 * (a_1 ^ (2 + ql ↑p + i.1 + ql ↑q + i.2) * …))
  congr 1;ext r
  --> r : ℝ  ⊢ … = ∑ i ∈ …, … * (PP a r * (r ^ (2 + ql ↑p + i.1 + ql ↑q + i.2) * Real.exp (… * r)))
  rw [mul_assoc,rad_eq,rad_eq,sum_mul_sum,sum_product]
  simp only [mul_sum,qq]
  --> ⊢ ∑ x ∈ range (qj ↑p + 1), ∑ i ∈ range (qj ↑q + 1), r ^ 2 * (PP a r * (lco a (ql ↑p) (qj ↑p) x * r ^ (ql ↑p + x) * Real.exp (-kap a (qj ↑p + ql ↑p) * r) * (lco a (ql ↑q) (qj ↑q) i * r ^ (ql ↑q + i) * Real.exp (-kap a (qj ↑q + ql ↑q) * r)))) = ∑ x ∈ range (qj ↑p + 1), ∑ x_1 ∈ range (qj ↑q + 1), lco a (ql ↑p) (qj ↑p) x * lco a (ql ↑q) (qj ↑q) x_1 * (PP a r * (r ^ (2 + ql ↑p + x + ql ↑q + x_1) * …))
  refine sum_congr rfl fun i _=>sum_congr rfl fun j _=>?_
  --> i : ℕ;  x✝¹ : i ∈ range (qj ↑p + 1);  j : ℕ;  x✝ : j ∈ range (qj ↑q + 1)
  --> ⊢ r ^ 2 * (PP a r * (lco a (ql ↑p) (qj ↑p) i * r ^ (ql ↑p + i) * … * (lco a (ql ↑q) (qj ↑q) j * r ^ (ql ↑q + j) * …))) = lco a (ql ↑p) (qj ↑p) i * lco a (ql ↑q) (qj ↑q) j * (PP a r * (r ^ (2 + ql ↑p + i + ql ↑q + j) * …))
  rw [neg_add,add_mul,Real.exp_add];/-> ⊢ … = … * (PP a r * (r ^ (2 + ql ↑p + i + ql ↑q + j) * (Real.exp (-kap a (qj ↑p + ql ↑p) * r) * Real.exp (-kap a (qj ↑q + ql ↑q) * r)))) -/ ring
def gg (a k:ℕ) (x:Space):=∑i:Fin 204,MM a k i*ff a i x
lemma tgg (h:At.Facts) (a k):Trial (gg a k):=by have:=tff h a;unfold gg;/-> this : ∀ (i : Fin 204), Trial (ff a ↑i)  ⊢ Trial fun x => ∑ i, MM a k ↑i * ff a (↑i) x -/ fun_prop
lemma ngg (h:At.Facts) (a k):∫x,gg a k x^2=∑i∈range 204,MM a k i^2:=by
  have:=tff h a
  --> this : ∀ (i : Fin 204), Trial (ff a ↑i)
  simp only [sq,gg]
  --> ⊢ ∫ (x : Space), (∑ i, MM a k ↑i * ff a (↑i) x) * ∑ i, MM a k ↑i * ff a (↑i) x = ∑ x ∈ range 204, MM a k x * MM a k x
  rw [integral_sum_mul_sum _ _ _ _ (fun _ _ _ _=>by fun_prop)]
  --> ⊢ ∑ i, ∑ j, (MM a k ↑i * ∫ (x : Space), ff a (↑i) x * ff a (↑j) x) * MM a k ↑j = …
  simp [off h,sum_range]
lemma quad3 {n m} (c:Fin n→ℝ) (A B:Fin m→Fin n→ℝ):∑i,∑j,c i*(∑k,A k i*B k j)*c j=∑k,(∑i,A k i*c i)*(∑j,B k j*c j):=by
  simp only [sum_mul_sum]
  --> ⊢ ∑ i, ∑ j, (c i * ∑ k, A k i * B k j) * c j = ∑ x, ∑ i, ∑ j, A x i * c i * (B x j * c j)
  simp only [mul_sum,sum_mul]
  --> ⊢ ∑ x, ∑ x_1, ∑ i, c x * (A i x * B i x_1) * c x_1 = ∑ x, ∑ i, ∑ j, A x i * c i * (B x j * c j)
  symm;rw [sum_comm];refine sum_congr rfl fun _ _=>?_
  --> x✝¹ : Fin n;  x✝ : x✝¹ ∈ univ
  --> ⊢ ∑ x, ∑ j, A x x✝¹ * c x✝¹ * (B x j * c j) = ∑ x, ∑ i, c x✝¹ * (A i x✝¹ * B i x) * c x
  rw [sum_comm];/-> ⊢ ∑ y, ∑ x, A x x✝¹ * c x✝¹ * (B x y * c y) = ∑ x, ∑ i, c x✝¹ * (A i x✝¹ * B i x) * c x -/ exact sum_congr rfl fun _ _=>sum_congr rfl fun _ _=>by ring
lemma psdfin {n M} (h:psd n M) (c:Fin n→ℝ):0≤∑i:Fin n,∑j:Fin n,c i*M i j*c j:=by
  simpa [sum_range] using h (fun i=>if h:i<n then c ⟨i,h⟩ else 0)
def Good1 (V:Space→ℝ) (u:Space→ℝ):ℝ:=form₁ V u u+0.155*∫x,u x^2
def Va (a:ℕ) (x:Space):= -ZZ a/‖x-RR a‖+Ux a x
@[fun_prop] lemma wVa (a):Weight (Va a):=by unfold Va;/-> ⊢ Weight fun x => -ZZ a / ‖x - RR a‖ + Ux a x -/ fun_prop
set_option maxHeartbeats 2000000 in
lemma atom (h:At.Facts) (a) (ha:a<4) {u} (hu:Trial u):0≤Good1 (Va a) u+∑k:Fin 30,(∫x,gg a k x*u x)^2:=by
  have tf:=tff h a
  --> tf : ∀ (i : Fin 204), Trial (ff a ↑i)
  obtain ⟨c,hc⟩:∃c:Fin 204→ℝ,∀i:Fin 204,∫x,ff a i x*u x=c i:=⟨_,fun _=>rfl⟩
  have lin (b:Fin 204→ℝ):∫x,(∑i,b i*ff a i x)*u x=∑i,b i*c i:=by
    simp only [sum_mul,mul_assoc]
    --> ⊢ ∫ (x : Space), ∑ x_1, b x_1 * (ff a (↑x_1) x * u x) = ∑ i, b i * c i
    rw [integral_finsetSum _ (fun _ _=>by fun_prop)];/-> ⊢ ∑ i, ∫ (a_1 : Space), b i * (ff a (↑i) a_1 * u a_1) = ∑ i, b i * c i -/ simp only [integral_const_mul,hc]
  have H:=hu.le_form₁ (by fun_prop) (fun q hq=>by have:=trial_hydrogenState (zpos a) hq;fun_prop) (fun f hf=>hydrogen_shells (zpos a) (RR a) 8 hf)
  --> H : (bohrLevel (ZZ a) 8 * ∫ (x : Space), u x ^ 2) - ∑ a_1 ∈ hydrogenShells 8, (bohrLevel (ZZ a) 8 - bohrLevel (ZZ a) (a_1.2.2 + a_1.1)) * (∫ (x : Space), hydrogenState (ZZ a) a_1 (x - RR a) * u x) ^ 2 ≤ form₁ (fun x => -ZZ a / ‖x - RR a‖) u u
  have en:univ.image (fun i:Fin 204=>qq i)=hydrogenShells 8:=by
    apply eq_of_subset_of_card_le (image_subset_iff.2 fun i _=>qmem h i)
    --> ⊢ #(hydrogenShells 8) ≤ #(image (fun i => qq ↑i) univ)
    rw [card_image_of_injective _ fun i j=>(qinj h i j).1,card_eq_sum_ones]
    --> ⊢ ∑ x ∈ hydrogenShells 8, 1 ≤ #univ
    have:=sum_hydrogenShells 8 fun _=>1
    --> this : ∑ q ∈ hydrogenShells 8, 1 = ∑ l ∈ range 8, ∑ k ∈ range (2 * l + 1), ∑ j ∈ range (8 - l), 1
    norm_num [sum_range_succ] at this
    --> this : ↑(#(hydrogenShells 8)) = 204
    norm_cast at this <;> simp [this]
  rw [←en,sum_image fun i _ j _=>(qinj h i j).1] at H
  --> H : … - ∑ x, (bohrLevel (ZZ a) 8 - bohrLevel (ZZ a) ((qq ↑x).2.2 + (qq ↑x).1)) * (∫ (x_1 : Space), hydrogenState (ZZ a) (qq ↑x) (x_1 - RR a) * u x_1) ^ 2 ≤ …
  have hc':=hc
  --> hc' : ∀ (i : Fin 204), ∫ (x : Space), ff a (↑i) x * u x = c i
  simp only [ff] at hc'
  --> hc' : ∀ (i : Fin 204), ∫ (x : Space), hydrogenState (ZZ a) (qq ↑i) (x - RR a) * u x = c i
  have de (i:Fin 204):bohrLevel (ZZ a) 8-bohrLevel (ZZ a) ((qq i).2.2+(qq i).1)=(bohrLevel (ZZ a) 8+0.155)+dep a i:=by
    simp only [bohrLevel,dep,kap,qq];/-> ⊢ -(ZZ a / (↑8 + 1)) ^ 2 / 2 - -(ZZ a / (↑(qj ↑i + ql ↑i) + 1)) ^ 2 / 2 = -(ZZ a / (↑8 + 1)) ^ 2 / 2 + 0.155 + (-0.155 + (ZZ a / (↑(qj ↑i + ql ↑i) + 1)) ^ 2 / 2) -/ ring
  simp only [hc',de,add_mul _ (dep _ _),sum_add_distrib,←mul_sum] at H
  --> H : … - ((bohrLevel (ZZ a) 8 + 0.155) * ∑ i, c i ^ 2 + ∑ x, dep a ↑x * c x ^ 2) ≤ …
  have B:=bessel_of_gram_le (μ:=volume) (u:=fun i:Fin 204=>ff a i) univ (fun i _=>(tf i).memLp) (fun c=>by simp [off h,sq]) hu.memLp
  --> B : ∑ i, (∫ (x : Space), ff a (↑i) x * u x) ^ 2 ≤ ∫ (x : Space), u x ^ 2
  simp only [hc] at B
  --> B : ∑ x, c x ^ 2 ≤ ∫ (x : Space), u x ^ 2
  replace B:=mul_le_mul_of_nonneg_left B (show 0≤bohrLevel (ZZ a) 8+0.155 by unfold bohrLevel ZZ;/-> ⊢ 0 ≤ -((if a = 0 then 5 else if a = 1 then 1 else 2) / (↑8 + 1)) ^ 2 / 2 + 0.155 -/ split_ifs <;> norm_num)
  --> B : (bohrLevel (ZZ a) 8 + 0.155) * ∑ x, c x ^ 2 ≤ (bohrLevel (ZZ a) 8 + 0.155) * ∫ (x : Space), u x ^ 2
  obtain ⟨b,hb⟩:∃b:Fin 204→ℝ,∀i:Fin 204,∑j:Fin 204,CM a i j*c j=b i:=⟨_,fun _=>rfl⟩
  have P:=psdfin (h.2.2.2.1 a ha) c
  --> P : 0 ≤ ∑ i, ∑ j, c i * (∑ k ∈ range 30, MM a k ↑i * MM a k ↑j + 2 * CM a ↑i ↑j - ∑ p ∈ range 204, CM a p ↑i * GC a p ↑j - if ↑i = ↑j then dep a ↑i else 0) * c j
  simp only [mul_sub,sub_mul,mul_add,add_mul,sum_sub_distrib,sum_add_distrib,sum_range,quad3,hb] at P
  --> P : 0 ≤ ∑ k, (∑ i, MM a ↑k ↑i * c i) * ∑ i, MM a ↑k ↑i * c i + ∑ x, ∑ x_1, c x * (2 * CM a ↑x ↑x_1) * c x_1 - ∑ x, b x * ∑ j, GC a ↑x ↑j * c j - ∑ x, ∑ x_1, (c x * if ↑x = ↑x_1 then dep a ↑x else 0) * c x_1
  have e1 (p:Fin 204):∑j:Fin 204,GC a p j*c j=∑q:Fin 204,GG a p q*b q:=by
    simp only [GC,sum_range,←hb,sum_mul,mul_sum,mul_assoc];/-> ⊢ ∑ x, ∑ x_1, GG a ↑p ↑x_1 * (CM a ↑x_1 ↑x * c x) = ∑ x, ∑ i, GG a ↑p ↑x * (CM a ↑x ↑i * c i) -/ exact sum_comm
  have e2:∑i:Fin 204,∑j:Fin 204,c i*(2*CM a i j)*c j=2*∑i,b i*c i:=by
    simp only [←hb,sum_mul,mul_sum];/-> ⊢ ∑ i, ∑ j, c i * (2 * CM a ↑i ↑j) * c j = ∑ x, ∑ i, 2 * (CM a ↑x ↑i * c i * c x) -/ exact sum_congr rfl fun _ _=>sum_congr rfl fun _ _=>by ring
  have e3 (i:Fin 204):∑j:Fin 204,c i*(if i.1=j.1 then dep a i else 0)*c j=dep a i*c i^2:=by
    simp [Fin.val_inj];/-> ⊢ c i * dep a ↑i * c i = dep a ↑i * c i ^ 2 -/ ring
  simp only [e1,e2,e3,←sq] at P
  --> P : 0 ≤ ∑ x, (∑ i, MM a ↑x ↑i * c i) ^ 2 + 2 * ∑ i, b i * c i - ∑ x, b x * ∑ q, GG a ↑x ↑q * b q - ∑ x, dep a ↑x * c x ^ 2
  obtain ⟨w,sw,hw⟩:∃w:Space→ℝ,Slow w∧∀x,PP a ‖x-RR a‖=w x:=⟨_,sPP a (RR a),fun _=>rfl⟩
  have G:=gff h a
  --> G : ∀ (p q : Fin 204), ∫ (x : Space), PP a ‖x - RR a‖ * ff a (↑p) x * ff a (↑q) x = GG a ↑p ↑q
  simp only [hw] at G
  --> G : ∀ (p q : Fin 204), ∫ (x : Space), w x * ff a (↑p) x * ff a (↑q) x = GG a ↑p ↑q
  let g:Space→ℝ:=fun x=>∑i,b i*ff a i x
  have tg:Trial g:=by unfold g;/-> ⊢ Trial fun x => ∑ i, b i * ff a (↑i) x -/ fun_prop
  have e4:∫x,w x*g x*g x=∑i:Fin 204,b i*∑j:Fin 204,GG a i j*b j:=by
    have e (x):w x*g x=∑i,b i*(w x*ff a i x):=by simp only [g,mul_sum,mul_left_comm]
    simp only [e];unfold g
    --> ⊢ ∫ (x : Space), (∑ i, b i * (w x * ff a (↑i) x)) * ∑ i, b i * ff a (↑i) x = ∑ i, b i * ∑ j, GG a ↑i ↑j * b j
    rw [integral_sum_mul_sum _ _ _ _ (fun _ _ _ _=>by fun_prop)]
    --> ⊢ ∑ i, ∑ j, (b i * ∫ (x : Space), w x * ff a (↑i) x * ff a (↑j) x) * b j = ∑ i, b i * ∑ j, GG a ↑i ↑j * b j
    simp only [G];/-> ⊢ ∑ x, ∑ x_1, b x * GG a ↑x ↑x_1 * b x_1 = ∑ i, b i * ∑ j, GG a ↑i ↑j * b j -/ simp only [mul_sum,mul_assoc]
  have e5:∫x,g x*u x=_:=lin b
  --> e5 : ∫ (x : Space), g x * u x = ∑ i, b i * c i
  clear_value g
  have I:∫x,2*(g x*u x)≤∫x,w x*g x*g x+Ux a x*u x^2:=by
    refine integral_mono_ae (by fun_prop) (by fun_prop) ?_
    --> ⊢ (fun x => 2 * (g x * u x)) ≤ᵐ[volume] fun x => w x * g x * g x + Ux a x * u x ^ 2
    filter_upwards [volume.ae_ne (RR a)] with x hx
    --> x : Space;  hx : x ≠ RR a  ⊢ 2 * (g x * u x) ≤ w x * g x * g x + Ux a x * u x ^ 2
    have r0:0<‖x-RR a‖:=norm_pos_iff.2 (sub_ne_zero.2 hx)
    obtain ⟨-,-,-,-,p1,p2,p3,-⟩:=h
    --> p1 : ∀ a < 4, ∀ j < 325, 1e-2 ≤ ∑ k ∈ range 325, if k ≤ j then ps a k else 0
    --> p2 : ∀ j < 325, ∀ k < j + 1, ts k ≤ ts j;  p3 : ts 0 ≤ 0
    obtain ⟨j,hj,mx⟩:=exists_max_image ((range 325).filter fun k=>ts k<‖x-RR a‖) id ⟨0,mem_filter.2 ⟨by simp,p3.trans_lt r0⟩⟩
    --> j : ℕ;  hj : j ∈ {k ∈ range 325 | ts k < ‖x - RR a‖}
    --> mx : ∀ x' ∈ {k ∈ range 325 | ts k < ‖x - RR a‖}, id x' ≤ id j
    rw [mem_filter,mem_range] at hj
    --> hj : j < 325 ∧ ts j < ‖x - RR a‖
    have l:0.01≤w x:=by
      rw [←hw]
      --> ⊢ 1e-2 ≤ PP a ‖x - RR a‖
      exact (p1 a ha j hj.1).trans_eq (sum_congr rfl fun k hk=>if_congr ⟨fun l=>(p2 j hj.1 k (by omega)).trans_lt hj.2,fun l=>mx k (mem_filter.2 ⟨hk,l⟩)⟩ rfl rfl)
    have w0:0<w x:=lt_of_lt_of_le (by norm_num) l
    rw [Ux,UU,hw,max_eq_right l,←sub_nonneg]
    --> ⊢ 0 ≤ w x * g x * g x + 1 / w x * u x ^ 2 - 2 * (g x * u x)
    exact le_of_le_of_eq (show 0≤(w x*g x-u x)^2/w x by positivity) (by field_simp;/-> ⊢ (w x * g x - u x) ^ 2 = w x ^ 2 * g x ^ 2 + u x ^ 2 - w x * g x * u x * 2 -/ ring)
  rw [integral_const_mul,integral_add (by fun_prop) (by fun_prop),e4,e5] at I
  --> I : 2 * ∑ i, b i * c i ≤ ∑ i, b i * ∑ j, GG a ↑i ↑j * b j + ∫ (a_1 : Space), Ux a a_1 * u a_1 ^ 2
  rw [form₁_self (by fun_prop) hu] at H
  --> H : … ≤ (∫ (x : Space), gradSq u x) / 2 + ∫ (x : Space), -ZZ a / ‖x - RR a‖ * u x ^ 2
  rw [Good1,form₁_self (wVa a) hu]
  --> ⊢ 0 ≤ (((∫ (x : Space), gradSq u x) / 2 + ∫ (x : Space), Va a x * u x ^ 2) + 0.155 * ∫ (x : Space), u x ^ 2) + …
  simp only [gg,lin,Va,add_mul]
  --> ⊢ 0 ≤ (((∫ (x : Space), gradSq u x) / 2 + ∫ (x : Space), -ZZ a / ‖x - RR a‖ * u x ^ 2 + Ux a x * u x ^ 2) + 0.155 * ∫ (x : Space), u x ^ 2) + ∑ x, (∑ i, MM a ↑x ↑i * c i) ^ 2
  rw [integral_add (by fun_prop) (by fun_prop)]
  --> ⊢ 0 ≤ ((∫ (x : Space), gradSq u x) / 2 + ((∫ (a_1 : Space), -ZZ a / ‖a_1 - RR a‖ * u a_1 ^ 2) + ∫ (a_1 : Space), Ux a a_1 * u a_1 ^ 2) + 0.155 * ∫ (x : Space), u x ^ 2) + ∑ x, (∑ i, MM a ↑x ↑i * c i) ^ 2
  linarith
end
end

-- Module Bx
def Bx.Facts : Prop :=
  (∀ «k» : ℕ, «k» < (24 : ℕ) → (((0 : ℝ) < (Numerics.«cv» «k»)) ∧ ((0 : ℝ) ≤ (Numerics.«cq» «k»)))) ∧
  (∀ «a» : ℕ, «a» < (4 : ℕ) → ((Numerics.«ra» «a») < (Numerics.«rb» «a»))) ∧
  (((0 : ℕ) < (Numerics.«nn»)) ∧ (∀ «a» : ℕ, «a» < (4 : ℕ) → (((Numerics.«blo» (0 : ℕ) «a») ≤ (0 … (the rest restates the numerics in Lean)
section
noncomputable section
open QM Numerics Finset
def ang (a:ℕ) (r:ℝ):=Real.pi/2*max 0 (min 1 ((r-ra a)/(rb a-ra a)))
def ax (a:ℕ) (x:Space):=ang a ‖x-RR a‖
def cx (a:ℕ) (x:Space):=Real.cos (ax a x)
def sx (a:ℕ) (x:Space):=Real.sin (ax a x)
def gx (a:ℕ) (x:Space):ℝ:=if ‖x-RR a‖∈Set.Icc (ra a) (rb a) then (Real.pi/2/(rb a-ra a))^2/2 else 0
lemma ang0 {a r} (h:ra a<rb a) (l:r ≤ ra a):ang a r=0:=by
  rw [ang,max_eq_left (min_le_of_right_le (div_nonpos_of_nonpos_of_nonneg (by linarith) (by linarith))),mul_zero]
lemma ang1 {a r} (h:ra a<rb a) (l:rb a ≤ r):ang a r=Real.pi/2:=by
  rw [ang,min_eq_left ((one_le_div (by linarith)).2 (by linarith))];/-> ⊢ Real.pi / 2 * max 0 1 = Real.pi / 2 -/ simp
lemma ang2 {a r} (h:ra a<r) (l:r<rb a):ang a r=Real.pi/2*((r-ra a)/(rb a-ra a)):=by
  rw [ang,min_eq_right ((div_le_one (by linarith)).2 (by linarith)),max_eq_right (div_nonneg (by linarith) (by linarith))]
lemma cut_eq {a} (h:ra a<rb a) (r):Numerics.cut a r=Real.cos (ang a r)^2:=by
  unfold Numerics.cut;split_ifs with p q
  --> p : r ≤ ra a  ⊢ 1 = Real.cos (ang a r) ^ 2
  · simp [ang0 h p]
  --> p : ¬r ≤ ra a;  q : rb a ≤ r  ⊢ 0 = Real.cos (ang a r) ^ 2
  · simp [ang1 h q]
  --> p : ¬r ≤ ra a;  q : ¬rb a ≤ r
  --> ⊢ Real.cos (Real.pi / 2 * ((r - ra a) / (rb a - ra a))) ^ 2 = Real.cos (ang a r) ^ 2
  · rw [ang2 (not_le.1 p) (not_le.1 q)]
lemma cut_le {a r s} (h:ra a<rb a) (l:r ≤ s):Real.cos (ang a s)^2 ≤ Real.cos (ang a r)^2:=by
  have p:=Real.pi_pos
  --> p : 0 < Real.pi
  have d:=sub_pos.2 h
  --> d : 0 < rb a - ra a
  have A:0 ≤ ang a r:=by unfold ang;/-> ⊢ 0 ≤ Real.pi / 2 * max 0 (min 1 ((r - ra a) / (rb a - ra a))) -/ positivity
  have B:ang a r ≤ ang a s:=by unfold ang;/-> ⊢ Real.pi / 2 * max 0 (min 1 ((r - ra a) / (rb a - ra a))) ≤ Real.pi / 2 * max 0 (min 1 ((s - ra a) / (rb a - ra a))) -/ gcongr
  have C:ang a s ≤ Real.pi/2:=mul_le_of_le_one_right (by positivity) (by simp)
  exact pow_le_pow_left₀ (Real.cos_nonneg_of_mem_Icc ⟨by linarith,C⟩) (Real.cos_le_cos_of_nonneg_of_le_pi A (by linarith) B) 2
def InB (i:ℕ) (x:Space):=∀a<4,blo i a ≤ ‖x-RR a‖∧(bhi i a<64→‖x-RR a‖ ≤ bhi i a)
def mixx (a:ℕ) (x:Space) (u f:ℝ):=gx a x+cx a x^2*u+(1-cx a x^2)*f
def WW (x:Space):=mixx 3 x (Va 3 x) (mixx 2 x (Va 2 x) (mixx 1 x (Va 1 x) (Va 0 x)))
def Fine (x:Space):=(∀a,0<‖x-RR a‖)→∃w>0,Numerics.shift+WW x+∑a∈range 4,ZZ a/‖x-RR a‖ ≤ ∑k∈range 24,cq k*softCoulomb (1/√(w+cv k)) ‖x-RR (k/6)‖-1/√(2*Real.pi*w)
lemma sof_eq (m r):sof m r=softCoulomb m r:=(softCoulomb_eq_boys m r).symm
lemma leaf (h:Bx.Facts) {i x} (hi:i<nn) (k:kind i=4) (B:InB i x):Fine x:=by
  intro rp
  --> rp : ∀ (a : ℕ), 0 < ‖x - RR a‖
  --> ⊢ ∃ w > 0, shift + WW x + ∑ a ∈ range 4, ZZ a / ‖x - RR a‖ ≤ ∑ k ∈ range 24, cq k * softCoulomb (1 / √(w + cv k)) ‖x - RR (k / 6)‖ - 1 / √(2 * Real.pi * w)
  obtain ⟨hq,hr,-,-,-,-,L,-⟩:=h
  --> hq : ∀ k < 24, 0 < cv k ∧ 0 ≤ cq k;  hr : ∀ a < 4, ra a < rb a
  --> L : ∀ i < nn, kind i ≠ 4 ∨ 0 < wid i ∧ (∀ a < 4, 0 < blo i a ∨ 1 ≤ mL i a) ∧ (shift + stp i 3 (stp i 2 (stp i 1 (uB 0 (blo i 0) (bhi i 0)))) + ∑ a ∈ range 4, if 0 < blo i a then (1 - mL i a) * ZZ a / blo i a else 0) ≤ (∑ k ∈ range 24, if 0 < cq k ∧ bhi i (k / 6) < 64 then cq k * sof (1 / √(wid i + cv k)) (bhi i (k / 6)) else 0) - 1 / √(2 * Real.pi * wid i)
  obtain ⟨w,z,L⟩:=(L i hi).resolve_left (by simp [k])
  --> w : 0 < wid i;  z : ∀ a < 4, 0 < blo i a ∨ 1 ≤ mL i a
  --> L : (shift + stp i 3 (stp i 2 (stp i 1 (uB 0 (blo i 0) (bhi i 0)))) + ∑ a ∈ range 4, if 0 < blo i a then (1 - mL i a) * ZZ a / blo i a else 0) ≤ (∑ k ∈ range 24, if 0 < cq k ∧ bhi i (k / 6) < 64 then cq k * sof (1 / √(wid i + cv k)) (bhi i (k / 6)) else 0) - 1 / √(2 * Real.pi * wid i)
  have c1 (a):cx a x^2 ≤ 1:=Real.cos_sq_le_one _
  have C (a) (ha:a<4):cL i a ≤ cx a x^2∧cx a x^2 ≤ cH i a∧cH i a ≤ 1:=by
    simp only [cL,cH,cut_eq (hr a ha)]
    --> ⊢ (if bhi i a < 64 then Real.cos (ang a (bhi i a)) ^ 2 else 0) ≤ cx a x ^ 2 ∧ cx a x ^ 2 ≤ Real.cos (ang a (blo i a)) ^ 2 ∧ Real.cos (ang a (blo i a)) ^ 2 ≤ 1
    refine ⟨?_,cut_le (hr a ha) (B a ha).1,Real.cos_sq_le_one _⟩
    --> ⊢ (if bhi i a < 64 then Real.cos (ang a (bhi i a)) ^ 2 else 0) ≤ cx a x ^ 2
    split_ifs with p
    --> p : bhi i a < 64  ⊢ Real.cos (ang a (bhi i a)) ^ 2 ≤ cx a x ^ 2
    exacts [cut_le (hr a ha) ((B a ha).2 p),sq_nonneg _]
  have U (a) (ha:a<4):Ux a x ≤ uB a (blo i a) (bhi i a):=by
    refine one_div_le_one_div_of_le (by positivity) (max_le_max le_rfl (sum_le_sum fun k _=>?_))
    --> k : ℕ;  x✝ : k ∈ range 325
    --> ⊢ (if ts k < blo i a ∨ ts k ≤ 0 then ps a k else if bhi i a ≤ ts k ∧ bhi i a < 64 then 0 else min (ps a k) 0) ≤ if ts k < ‖x - RR a‖ then ps a k else 0
    have:=B a ha
    --> this : blo i a ≤ ‖x - RR a‖ ∧ (bhi i a < 64 → ‖x - RR a‖ ≤ bhi i a)
    clear * - this rp
    obtain ⟨u,v⟩:=this;/-> u : blo i a ≤ ‖x - RR a‖;  v : bhi i a < 64 → ‖x - RR a‖ ≤ bhi i a -/ split_ifs with p q r s <;> first | exact le_rfl | exact min_le_left _ _ | exact min_le_right _ _ | linarith | linarith [v r.2,r.1] | (exfalso;rcases p with p|p <;> linarith [rp a])
  have S (a) (ha:a<4) {f g} (l:f ≤ g):mixx a x (Ux a x) f ≤ stp i a g:=by
    have G:gx a x ≤ gH i a:=by
      have:=B a ha
      --> this : blo i a ≤ ‖x - RR a‖ ∧ (bhi i a < 64 → ‖x - RR a‖ ≤ bhi i a)
      clear * - this
      unfold gx gH;/-> ⊢ (if ‖x - RR a‖ ∈ Set.Icc (ra a) (rb a) then (Real.pi / 2 / (rb a - ra a)) ^ 2 / 2 else 0) ≤ if rb a < blo i a ∨ bhi i a < ra a ∧ bhi i a < 64 then 0 else (Real.pi / 2 / (rb a - ra a)) ^ 2 / 2 -/ split_ifs <;> first | exact le_rfl | positivity | (exfalso;grind)
    have M (d:ℝ):cx a x^2*d ≤ max (cL i a*d) (cH i a*d):=by
      rcases le_total 0 d with p|p
      --> p : 0 ≤ d
      exacts [le_max_of_le_right (mul_le_mul_of_nonneg_right (C a ha).2.1 p),le_max_of_le_left (mul_le_mul_of_nonpos_right (C a ha).1 p)]
    simp only [mixx,stp]
    --> ⊢ gx a x + cx a x ^ 2 * Ux a x + (1 - cx a x ^ 2) * f ≤ gH i a + g + max (cL i a * (uB a (blo i a) (bhi i a) - g)) (cH i a * (uB a (blo i a) (bhi i a) - g))
    linarith [M (uB a (blo i a) (bhi i a)-g),mul_le_mul_of_nonneg_left (U a ha) (sq_nonneg (cx a x)),mul_le_mul_of_nonneg_left l (sub_nonneg.2 (c1 a))]
  let m (a:ℕ):ℝ:=(if a=0 then 1 else cx a x^2)*∏b∈range 4,if a<b then 1-cx b x^2 else 1
  have N:∑a∈range 4,(1-m a)*ZZ a/‖x-RR a‖ ≤ ∑a∈range 4,if 0<blo i a then (1-mL i a)*ZZ a/blo i a else 0:=by
    refine sum_le_sum fun a ha=>?_
    --> a : ℕ;  ha : a ∈ range 4
    --> ⊢ (1 - m a) * ZZ a / ‖x - RR a‖ ≤ if 0 < blo i a then (1 - mL i a) * ZZ a / blo i a else 0
    rw [mem_range] at ha
    --> ha : a < 4
    have l:mL i a ≤ m a:=by
      refine mul_le_mul ?_ (prod_le_prod ?_ ?_) (prod_nonneg ?_) (by positivity)
      --> ⊢ (if a = 0 then 1 else cL i a) ≤ if a = 0 then 1 else cx a x ^ 2
      · split_ifs;/-> h✝ : a = 0  ⊢ 1 ≤ 1 -/ exacts [le_rfl,(C a ha).1]
      --> ⊢ ∀ i_1 ∈ range 4, 0 ≤ if a < i_1 then 1 - cH i i_1 else 1
      all_goals intro b hb;obtain ⟨_,_,_⟩:=C b (mem_range.1 hb);split_ifs <;> linarith
    have u:m a ≤ 1:=by
      refine mul_le_one₀ ?_ (prod_nonneg ?_) (prod_le_one ?_ ?_)
      --> ⊢ (if a = 0 then 1 else cx a x ^ 2) ≤ 1
      · split_ifs;exacts [le_rfl,c1 a]
      --> ⊢ ∀ i ∈ range 4, 0 ≤ if a < i then 1 - cx i x ^ 2 else 1
      all_goals intro b hb;split_ifs <;> linarith [c1 b,sq_nonneg (cx b x)]
    have Z:=(zpos a).le
    --> Z : 0 ≤ ZZ a
    split_ifs with p
    --> p : 0 < blo i a  ⊢ (1 - m a) * ZZ a / ‖x - RR a‖ ≤ (1 - mL i a) * ZZ a / blo i a
    · exact div_le_div₀ (mul_nonneg (by linarith) Z) (mul_le_mul_of_nonneg_right (by linarith) Z) p (B a ha).1
    --> p : ¬0 < blo i a  ⊢ (1 - m a) * ZZ a / ‖x - RR a‖ ≤ 0
    · have:=(z a ha).resolve_left p
      --> this : 1 ≤ mL i a
      rw [show m a=1 by linarith];/-> ⊢ (1 - 1) * ZZ a / ‖x - RR a‖ ≤ 0 -/ simp
  refine ⟨_,w,le_trans ?_ (L.trans (sub_le_sub_right (sum_le_sum fun k hk=>?_) _))⟩
  --> ⊢ … ≤ shift + stp i 3 (stp i 2 (stp i 1 (uB 0 (blo i 0) (bhi i 0)))) + ∑ a ∈ range 4, if 0 < blo i a then (1 - mL i a) * ZZ a / blo i a else 0
  · refine le_of_eq_of_le ?_ (add_le_add (add_le_add le_rfl (S 3 (by omega) (S 2 (by omega) (S 1 (by omega) (U 0 (by omega)))))) N)
    --> ⊢ … = shift + mixx 3 x (Ux 3 x) (mixx 2 x (Ux 2 x) (mixx 1 x (Ux 1 x) (Ux 0 x))) + ∑ a ∈ range 4, (1 - m a) * ZZ a / ‖x - RR a‖
    simp only [m,sum_range_succ,prod_range_succ,WW,mixx,Va];norm_num;ring
  --> k : ℕ;  hk : k ∈ range 24
  --> ⊢ (if 0 < cq k ∧ bhi i (k / 6) < 64 then cq k * sof (1 / √(wid i + cv k)) (bhi i (k / 6)) else 0) ≤ cq k * softCoulomb (1 / √(wid i + cv k)) ‖x - RR (k / 6)‖
  · rw [mem_range] at hk
    --> hk : k < 24
    split_ifs with p
    --> p : 0 < cq k ∧ bhi i (k / 6) < 64
    --> ⊢ cq k * sof (1 / √(wid i + cv k)) (bhi i (k / 6)) ≤ cq k * softCoulomb (1 / √(wid i + cv k)) ‖x - RR (k / 6)‖
    · refine mul_le_mul_of_nonneg_left ?_ p.1.le
      --> ⊢ sof (1 / √(wid i + cv k)) (bhi i (k / 6)) ≤ softCoulomb (1 / √(wid i + cv k)) ‖x - RR (k / 6)‖
      have l:=(B (k/6) (by omega)).2 p.2
      --> l : ‖x - RR (k / 6)‖ ≤ bhi i (k / 6)
      rw [sof_eq]
      --> ⊢ softCoulomb (1 / √(wid i + cv k)) (bhi i (k / 6)) ≤ softCoulomb (1 / √(wid i + cv k)) ‖x - RR (k / 6)‖
      refine mul_le_mul_of_nonneg_left (intervalIntegral.integral_mono_on (by positivity) (Continuous.intervalIntegrable (by fun_prop) _ _) (Continuous.intervalIntegrable (by fun_prop) _ _) fun t _=>?_) (by positivity)
      --> t : ℝ;  x✝ : t ∈ Set.Icc 0 (1 / √(wid i + cv k))
      --> ⊢ Real.exp (-t ^ 2 * bhi i (k / 6) ^ 2) ≤ Real.exp (-t ^ 2 * ‖x - RR (k / 6)‖ ^ 2)
      simp only [neg_mul];/-> ⊢ Real.exp (-(t ^ 2 * bhi i (k / 6) ^ 2)) ≤ Real.exp (-(t ^ 2 * ‖x - RR (k / 6)‖ ^ 2)) -/ gcongr
    --> p : ¬(0 < cq k ∧ bhi i (k / 6) < 64)  ⊢ 0 ≤ cq k * softCoulomb (1 / √(wid i + cv k)) ‖x - RR (k / 6)‖
    · exact mul_nonneg (hq k hk).2 (softCoulomb_nonneg (by positivity) _)
lemma geom (l:ℕ→ℝ) (x:Space):∑a∈range 4,∑b∈range a,l a*l b*DD a b ≤ (∑a∈range 4,l a)*∑a∈range 4,l a*‖x-RR a‖^2:=by
  have:0 ≤ ∑k:Fin 3,(∑a∈range 4,l a*(x k-XX a k))^2:=by positivity
  rw [←sub_nonneg];refine this.trans_eq ?_
  --> ⊢ ∑ k, (∑ a ∈ range 4, l a * (x.ofLp k - XX a ↑k)) ^ 2 = … - ∑ a ∈ range 4, ∑ b ∈ range a, l a * l b * DD a b
  simp [EuclideanSpace.norm_sq_eq,Fin.sum_univ_three,sum_range_succ,DD,RR];ring
lemma fine (h:Bx.Facts) (x):Fine x:=by
  have ⟨_,_,r,p,s,g,_⟩:=h
  --> left✝¹ : ∀ k < 24, 0 < cv k ∧ 0 ≤ cq k;  left✝ : ∀ a < 4, ra a < rb a
  --> r : 0 < nn ∧ ∀ a < 4, blo 0 a ≤ 0 ∧ 64 ≤ bhi 0 a;  p : ∀ i < nn, ∀ a < 4, 0 ≤ blo i a
  --> s : ∀ i < nn, kind i = 4 ∨ kind i = 5 ∨ i < child i ∧ child i + 1 < nn ∧ blo (child i + 1) (kind i) ≤ bhi (child i) (kind i) ∧ ∀ a < 4, blo (child i) a = blo i a ∧ bhi (child i + 1) a = bhi i a ∧ (a = kind i ∨ bhi (child i) a = bhi i a ∧ blo (child i + 1) a = blo i a)
  --> g : ∀ i < nn, kind i ≠ 5 ∨ 0 ≤ ∑ a ∈ range 4, lam i a ∧ (∀ a < 4, lam i a ≤ 0 ∨ bhi i a < 64) ∧ (∑ a ∈ range 4, lam i a) * ∑ a ∈ range 4, lam i a * (if lam i a ≤ 0 then blo i a else bhi i a) ^ 2 < ∑ a ∈ range 4, ∑ b ∈ range a, lam i a * lam i b * DD a b
  --> right✝ : (∀ i < nn, kind i ≠ 4 ∨ 0 < wid i ∧ (∀ a < 4, 0 < blo i a ∨ 1 ≤ mL i a) ∧ (shift + stp i 3 (stp i 2 (stp i 1 (uB 0 (blo i 0) (bhi i 0)))) + ∑ a ∈ range 4, if 0 < blo i a then (1 - mL i a) * ZZ a / blo i a else 0) ≤ (∑ k ∈ range 24, if 0 < cq k ∧ bhi i (k / 6) < 64 then cq k * sof (1 / √(wid i + cv k)) (bhi i (k / 6)) else 0) - 1 / √(2 * Real.pi * wid i)) ∧ True
  have K (n):∀i<nn,nn ≤ i+n→InB i x→Fine x:=by
    induction n with
    --> ⊢ ∀ i < nn, nn ≤ i + 0 → InB i x → Fine x
    | zero => intro i _ _;/-> i : ℕ;  a✝¹ : i < nn;  a✝ : nn ≤ i + 0 -/ omega
    | succ n ih =>
      --> ih : ∀ i < nn, nn ≤ i + n → InB i x → Fine x  ⊢ ∀ i < nn, nn ≤ i + (n + 1) → InB i x → Fine x
      intro i hi hn B
      --> i : ℕ;  hi : i < nn;  hn : nn ≤ i + (n + 1);  B : InB i x
      rcases s i hi with k|k|⟨c,d,e,f⟩
      --> k : kind i = 4
      · exact leaf h hi k B
      --> k : kind i = 5
      · obtain ⟨u,v,w⟩:=(g i hi).resolve_left (by simp [k])
        --> u : 0 ≤ ∑ a ∈ range 4, lam i a;  v : ∀ a < 4, lam i a ≤ 0 ∨ bhi i a < 64
        --> w : (∑ a ∈ range 4, lam i a) * ∑ a ∈ range 4, lam i a * (if lam i a ≤ 0 then blo i a else bhi i a) ^ 2 < ∑ a ∈ range 4, ∑ b ∈ range a, lam i a * lam i b * DD a b
        refine absurd ((geom (lam i) x).trans (mul_le_mul_of_nonneg_left (sum_le_sum fun a ha=>?_) u)) w.not_ge
        --> a : ℕ;  ha : a ∈ range 4
        --> ⊢ lam i a * ‖x - RR a‖ ^ 2 ≤ lam i a * (if lam i a ≤ 0 then blo i a else bhi i a) ^ 2
        rw [mem_range] at ha
        --> ha : a < 4
        split_ifs with t
        --> t : lam i a ≤ 0  ⊢ lam i a * ‖x - RR a‖ ^ 2 ≤ lam i a * blo i a ^ 2
        · exact mul_le_mul_of_nonpos_left (pow_le_pow_left₀ (p i hi a ha) (B a ha).1 2) t
        --> t : ¬lam i a ≤ 0  ⊢ lam i a * ‖x - RR a‖ ^ 2 ≤ lam i a * bhi i a ^ 2
        · exact mul_le_mul_of_nonneg_left (pow_le_pow_left₀ (norm_nonneg _) ((B a ha).2 ((v a ha).resolve_left t)) 2) (not_le.1 t).le
      --> c : i < child i;  d : child i + 1 < nn;  e : blo (child i + 1) (kind i) ≤ bhi (child i) (kind i)
      --> f : ∀ a < 4, blo (child i) a = blo i a ∧ bhi (child i + 1) a = bhi i a ∧ (a = kind i ∨ bhi (child i) a = bhi i a ∧ blo (child i + 1) a = blo i a)
      · rcases le_total ‖x-RR (kind i)‖ (bhi (child i) (kind i)) with t|t
        --> t : ‖x - RR (kind i)‖ ≤ bhi (child i) (kind i)
        · refine ih (child i) (by omega) (by omega) fun a ha=>?_
          --> a : ℕ;  ha : a < 4
          --> ⊢ blo (child i) a ≤ ‖x - RR a‖ ∧ (bhi (child i) a < 64 → ‖x - RR a‖ ≤ bhi (child i) a)
          have u:=f a ha;have v:=B a ha;clear * - u v t e;obtain ⟨u1,u2,rfl|⟨u3,u4⟩⟩:=u;/-> v : blo i (kind i) ≤ ‖x - RR (kind i)‖ ∧ (bhi i (kind i) < 64 → ‖x - RR (kind i)‖ ≤ bhi i (kind i));  u1 : blo (child i) (kind i) = blo i (kind i);  u2 : bhi (child i + 1) (kind i) = bhi i (kind i)  ⊢ blo (child i) (kind i) ≤ ‖x - RR (kind i)‖ ∧ (bhi (child i) (kind i) < 64 → ‖x - RR (kind i)‖ ≤ bhi (child i) (kind i)) -/ exacts [⟨u1.le.trans v.1,fun _=>t⟩,by rwa [u1,u3]]
        --> t : bhi (child i) (kind i) ≤ ‖x - RR (kind i)‖
        · refine ih (child i+1) d (by omega) fun a ha=>?_
          --> a : ℕ;  ha : a < 4
          --> ⊢ blo (child i + 1) a ≤ ‖x - RR a‖ ∧ (bhi (child i + 1) a < 64 → ‖x - RR a‖ ≤ bhi (child i + 1) a)
          have u:=f a ha;have v:=B a ha;clear * - u v t e;obtain ⟨u1,u2,rfl|⟨u3,u4⟩⟩:=u;/-> v : blo i (kind i) ≤ ‖x - RR (kind i)‖ ∧ (bhi i (kind i) < 64 → ‖x - RR (kind i)‖ ≤ bhi i (kind i));  u1 : blo (child i) (kind i) = blo i (kind i);  u2 : bhi (child i + 1) (kind i) = bhi i (kind i)  ⊢ blo (child i + 1) (kind i) ≤ ‖x - RR (kind i)‖ ∧ (bhi (child i + 1) (kind i) < 64 → ‖x - RR (kind i)‖ ≤ bhi (child i + 1) (kind i)) -/ exacts [⟨e.trans t,by rw [u2];exact v.2⟩,by rwa [u2,u4]]
  exact K nn 0 r.1 (by omega) fun a ha=>⟨(r.2 a ha).1.trans (norm_nonneg _),fun l=>absurd (r.2 a ha).2 l.not_ge⟩
end
end

-- Module Lo
def Lo.Facts : Prop :=
  ((-(37.5567 : ℝ)) ≤ ((((Numerics.«NR» - (Numerics.«SE» / (2 : ℝ))) + ((9 : ℝ) * ((Numerics.«shift») - (0.155 : ℝ)))) - ((2 : ℝ) * Numerics.«TR»)))) ∧
  True
section
noncomputable section
open QM Numerics Finset
@[fun_prop] lemma tax (a):Tempered (ax a):=by unfold ax ang;/-> ⊢ Tempered fun x => Real.pi / 2 * max 0 (min 1 ((‖x - RR a‖ - ra a) / (rb a - ra a))) -/ fun_prop
@[fun_prop] lemma tcx (a):Tempered (cx a):=(tax a).cos
@[fun_prop] lemma tsx (a):Tempered (sx a):=(tax a).sin
@[fun_prop] lemma sgx (a):Slow (gx a):=
  slowb (Measurable.ite (measurableSet_Icc.preimage (by fun_prop)) measurable_const measurable_const) |(Real.pi/2/(rb a-ra a))^2/2| fun x=>by unfold gx;/-> ⊢ |if ‖x - RR a‖ ∈ Set.Icc (ra a) (rb a) then (Real.pi / 2 / (rb a - ra a)) ^ 2 / 2 else 0| ≤ |(Real.pi / 2 / (rb a - ra a)) ^ 2 / 2| -/ split_ifs <;> simp
lemma grad_cs {a} (h:ra a<rb a):∀ᵐx,gradSq (cx a) x/2+gradSq (sx a) x/2=gx a x:=by
  have N (r:ℝ):∀ᵐx:Space,‖x-RR a‖≠r:=by
    simpa [ae_iff,Metric.sphere,dist_eq_norm] using Measure.addHaar_sphere volume (RR a) r
  filter_upwards [N (ra a),N (rb a),volume.ae_ne (RR a)] with x p q z
  --> x : Space;  p : ‖x - RR a‖ ≠ ra a;  q : ‖x - RR a‖ ≠ rb a;  z : x ≠ RR a
  obtain ⟨d,D,e⟩:∃d,HasDerivAt (ang a) d ‖x-RR a‖∧gx a x=d^2/2:=by
    rcases p.lt_or_gt with p|p
    --> p : ‖x - RR a‖ < ra a
    · exact ⟨0,(hasDerivAt_const _ _).congr_of_eventuallyEq ((eventually_lt_nhds p).mono fun r l=>ang0 h l.le),by simp [gx,p.not_ge]⟩
    --> p : ra a < ‖x - RR a‖
    rcases q.lt_or_gt with q|q
    --> q : ‖x - RR a‖ < rb a
    · refine ⟨_,((((hasDerivAt_id' _).sub_const (ra a)).div_const (rb a-ra a)).const_mul (Real.pi/2)).congr_of_eventuallyEq (((eventually_gt_nhds p).and (eventually_lt_nhds q)).mono fun r l=>ang2 l.1 l.2),?_⟩
      --> ⊢ gx a x = (Real.pi / 2 * (1 / (rb a - ra a))) ^ 2 / 2
      rw [gx,if_pos ⟨p.le,q.le⟩,mul_one_div]
    --> q : rb a < ‖x - RR a‖
    · exact ⟨0,(hasDerivAt_const _ _).congr_of_eventuallyEq ((eventually_gt_nhds q).mono fun r l=>ang1 h l.le),by simp [gx,q.not_ge]⟩
  have n:=sub_ne_zero.2 z
  --> n : x - RR a ≠ 0
  have K {f:ℝ→ℝ} {t} (H:HasDerivAt f t ‖x-RR a‖):gradSq (fun y=>f ‖y-RR a‖) x=t^2:=by
    have df:DifferentiableAt ℝ (fun y:Space=>‖y-RR a‖) x:=DifferentiableAt.norm ℝ (by fun_prop) n
    have s:∑k,(x k-RR a k)^2=‖x-RR a‖^2:=by simp [EuclideanSpace.norm_sq_eq]
    simp only [gradSq,pd_comp (f:=fun y:Space=>‖y-RR a‖) H df,pd_norm _ z,mul_pow,div_pow,←mul_sum,←sum_div,s]
    --> ⊢ t ^ 2 * (‖x - RR a‖ ^ 2 / ‖x - RR a‖ ^ 2) = t ^ 2
    simp [n]
  rw [show gradSq (cx a) x=_ from K D.cos,show gradSq (sx a) x=_ from K D.sin,e]
  --> ⊢ (-Real.sin (ang a ‖x - RR a‖) * d) ^ 2 / 2 + (Real.cos (ang a ‖x - RR a‖) * d) ^ 2 / 2 = d ^ 2 / 2
  linear_combination d^2/2*Real.sin_sq_add_cos_sq (ang a ‖x-RR a‖)
lemma peel {a} (h:ra a<rb a) {V u} (hV:Weight V) (hu:Trial u):Good1 (fun x=>mixx a x (Va a x) (V x)) u=Good1 (Va a) (fun x=>cx a x*u x)+Good1 V (fun x=>sx a x*u x):=by
  have s (x):1-cx a x^2=sx a x^2:=(Real.sin_sq _).symm
  have I:=ims_form₁ (V:=fun _=>0) (by fun_prop) univ (χ:=![cx a,sx a]) (by simp [Fin.forall_fin_two,tcx,tsx]) (fun x=>by simp [←s]) hu
  --> I : (∑ a_1, form₁ (fun x => 0) (fun x => ![cx a, sx a] a_1 x * u x) fun x => ![cx a, sx a] a_1 x * u x) = form₁ (fun x => 0 + ∑ a_1, gradSq (![cx a, sx a] a_1) x / 2) u u
  replace I:=I.trans (show _=form₁ (gx a) u u from integral_congr_ae ((grad_cs h).mono fun x e=>by simp [e]))
  --> I : … = form₁ (gx a) u u
  simp only [Fin.sum_univ_two,Matrix.cons_val_zero,Matrix.cons_val_one] at I
  --> I : ((form₁ (fun x => 0) (fun x => cx a x * u x) fun x => cx a x * u x) + form₁ (fun x => 0) (fun x => sx a x * u x) fun x => sx a x * u x) = form₁ (gx a) u u
  have A:∫x,u x^2=(∫x,(cx a x*u x)^2)+∫x,(sx a x*u x)^2:=by
    rw [←integral_add (by fun_prop) (by fun_prop)];congr 1;ext x;/-> x : Space  ⊢ u x ^ 2 = (cx a x * u x) ^ 2 + (sx a x * u x) ^ 2 -/ linear_combination u x^2*s x
  have B:∫x,mixx a x (Va a x) (V x)*u x^2=(∫x,gx a x*u x^2)+(∫x,Va a x*(cx a x*u x)^2)+∫x,V x*(sx a x*u x)^2:=by
    rw [←integral_add (by fun_prop) (by fun_prop),←integral_add (by fun_prop) (by fun_prop)];congr 1;ext x;rw [mixx,s];/-> x : Space  ⊢ (gx a x + cx a x ^ 2 * Va a x + sx a x ^ 2 * V x) * u x ^ 2 = gx a x * u x ^ 2 + Va a x * (cx a x * u x) ^ 2 + V x * (sx a x * u x) ^ 2 -/ ring
  unfold Good1;unfold mixx at B ⊢
  --> B : ∫ (x : Space), (gx a x + cx a x ^ 2 * Va a x + (1 - cx a x ^ 2) * V x) * u x ^ 2 = …
  --> ⊢ form₁ (fun x => gx a x + cx a x ^ 2 * Va a x + (1 - cx a x ^ 2) * V x) u u + 0.155 * ∫ (x : Space), u x ^ 2 = ((form₁ (Va a) (fun x => cx a x * u x) fun x => cx a x * u x) + 0.155 * ∫ (x : Space), (fun x => cx a x * u x) x ^ 2) + ((form₁ V (fun x => sx a x * u x) fun x => sx a x * u x) + 0.155 * ∫ (x : Space), (fun x => sx a x * u x) x ^ 2)
  iterate 3 rw [form₁_self (by fun_prop) (by fun_prop)] at I ⊢
  --> I : ((∫ (x : Space), gradSq (fun x => cx a x * u x) x) / 2 + ∫ (x : Space), 0 * (cx a x * u x) ^ 2) + ((∫ (x : Space), gradSq (fun x => sx a x * u x) x) / 2 + ∫ (x : Space), 0 * (sx a x * u x) ^ 2) = (∫ (x : Space), gradSq u x) / 2 + ∫ (x : Space), gx a x * u x ^ 2
  --> ⊢ ((∫ (x : Space), gradSq u x) / 2 + ∫ (x : Space), (gx a x + cx a x ^ 2 * Va a x + (1 - cx a x ^ 2) * V x) * u x ^ 2) + 0.155 * ∫ (x : Space), u x ^ 2 = (((∫ (x : Space), gradSq (fun x => cx a x * u x) x) / 2 + ∫ (x : Space), Va a x * (cx a x * u x) ^ 2) + …) + (((∫ (x : Space), gradSq (fun x => sx a x * u x) x) / 2 + ∫ (x : Space), V x * (sx a x * u x) ^ 2) + …)
  simp only [zero_mul,integral_zero] at I
  --> I : … + 0 + (… + 0) = …
  linarith
def chi (a:Fin 4) (x:Space):ℝ:=![sx 1,cx 1,cx 2,cx 3] a x*(![sx 2,sx 2,sx 3,fun _=>1] a x*![sx 3,sx 3,fun _=>1,fun _=>1] a x)
@[fun_prop] lemma tchi (a):Tempered (chi a):=by unfold chi;/-> ⊢ Tempered fun x => ![sx 1, cx 1, cx 2, cx 3] a x * (![sx 2, sx 2, sx 3, fun x => 1] a x * ![sx 3, sx 3, fun x => 1, fun x => 1] a x) -/ fin_cases a <;> simp <;> fun_prop
lemma chi1 (a x):chi a x^2 ≤ 1:=by
  have K {p q:ℝ} (a:p^2 ≤ 1) (b:q^2 ≤ 1):(p*q)^2 ≤ 1:=by rw [mul_pow];/-> ⊢ p ^ 2 * q ^ 2 ≤ 1 -/ exact mul_le_one₀ a (sq_nonneg _) b
  refine K ?_ (K ?_ ?_) <;> fin_cases a <;> simp [sx,cx,Real.abs_sin_le_one,Real.abs_cos_le_one]
@[fun_prop] lemma wWW:Weight WW:=by unfold WW mixx;/-> ⊢ Weight fun x => gx 3 x + cx 3 x ^ 2 * Va 3 x + (1 - cx 3 x ^ 2) * (gx 2 x + cx 2 x ^ 2 * Va 2 x + (1 - cx 2 x ^ 2) * (gx 1 x + cx 1 x ^ 2 * Va 1 x + (1 - cx 1 x ^ 2) * Va 0 x)) -/ fun_prop
lemma oneb (h:At.Facts) (b:Bx.Facts) {u} (hu:Trial u):-0.155*∫x,u x^2 ≤ form₁ WW u u+∑p:Fin 4×Fin 30,1*(∫x,gg p.1 p.2 x*chi p.1 x*u x)^2:=by
  have u3:=hu.tempered_mul (tsx 3)
  --> u3 : Trial fun x => sx 3 x * u x
  have u2:=u3.tempered_mul (tsx 2)
  --> u2 : Trial fun x => sx 2 x * (sx 3 x * u x)
  have p3:Good1 WW u=_:=peel (b.2.1 3 (by omega)) (V:=fun x=>mixx 2 x (Va 2 x) (mixx 1 x (Va 1 x) (Va 0 x))) (by unfold mixx;fun_prop) hu
  --> p3 : Good1 WW u = (Good1 (Va 3) fun x => cx 3 x * u x) + Good1 (fun x => mixx 2 x (Va 2 x) (mixx 1 x (Va 1 x) (Va 0 x))) fun x => sx 3 x * u x
  rw [peel (b.2.1 2 (by omega)) (by unfold mixx;fun_prop) u3,peel (b.2.1 1 (by omega)) (wVa 0) u2,Good1] at p3
  --> p3 : form₁ WW u u + 0.155 * ∫ (x : Space), u x ^ 2 = … + ((Good1 (Va 2) fun x => cx 2 x * (sx 3 x * u x)) + ((Good1 (Va 1) fun x => cx 1 x * (sx 2 x * (sx 3 x * u x))) + Good1 (Va 0) fun x => sx 1 x * (sx 2 x * (sx 3 x * u x))))
  have a3:=atom h 3 (by omega) (hu.tempered_mul (tcx 3))
  --> a3 : 0 ≤ (Good1 (Va 3) fun x => cx 3 x * u x) + ∑ k, (∫ (x : Space), gg 3 (↑k) x * (cx 3 x * u x)) ^ 2
  have a2:=atom h 2 (by omega) (u3.tempered_mul (tcx 2))
  --> a2 : 0 ≤ (Good1 (Va 2) fun x => cx 2 x * (sx 3 x * u x)) + ∑ k, (∫ (x : Space), gg 2 (↑k) x * (cx 2 x * (sx 3 x * u x))) ^ 2
  have a1:=atom h 1 (by omega) (u2.tempered_mul (tcx 1))
  --> a1 : 0 ≤ (Good1 (Va 1) fun x => cx 1 x * (sx 2 x * (sx 3 x * u x))) + ∑ k, (∫ (x : Space), gg 1 (↑k) x * (cx 1 x * (sx 2 x * (sx 3 x * u x)))) ^ 2
  have a0:=atom h 0 (by omega) (u2.tempered_mul (tsx 1))
  --> a0 : 0 ≤ (Good1 (Va 0) fun x => sx 1 x * (sx 2 x * (sx 3 x * u x))) + ∑ k, (∫ (x : Space), gg 0 (↑k) x * (sx 1 x * (sx 2 x * (sx 3 x * u x)))) ^ 2
  rw [Fintype.sum_prod_type,Fin.sum_univ_four]
  --> ⊢ -0.155 * ∫ (x : Space), u x ^ 2 ≤ form₁ WW u u + (∑ y, 1 * (∫ (x : Space), gg (↑(0, y).1) (↑(0, y).2) x * chi (0, y).1 x * u x) ^ 2 + ∑ y, 1 * (∫ (x : Space), gg (↑(1, y).1) (↑(1, y).2) x * chi (1, y).1 x * u x) ^ 2 + ∑ y, 1 * (∫ (x : Space), gg (↑(2, y).1) (↑(2, y).2) x * chi (2, y).1 x * u x) ^ 2 + ∑ y, 1 * (∫ (x : Space), gg (↑(3, y).1) (↑(3, y).2) x * chi (3, y).1 x * u x) ^ 2)
  simp [chi,mul_assoc]
  --> ⊢ -(0.155 * ∫ (x : Space), u x ^ 2) ≤ form₁ WW u u + (∑ x, (∫ (x_1 : Space), gg 0 (↑x) x_1 * (sx 1 x_1 * (sx 2 x_1 * (sx 3 x_1 * u x_1)))) ^ 2 + ∑ x, (∫ (x_1 : Space), gg 1 (↑x) x_1 * (cx 1 x_1 * (sx 2 x_1 * (sx 3 x_1 * u x_1)))) ^ 2 + ∑ x, (∫ (x_1 : Space), gg 2 (↑x) x_1 * (cx 2 x_1 * (sx 3 x_1 * u x_1))) ^ 2 + ∑ x, (∫ (x_1 : Space), gg 3 (↑x) x_1 * (cx 3 x_1 * u x_1)) ^ 2)
  linarith
lemma pot (b:Bx.Facts):∀ᵐx:Config 9,NR-SE/2+9*Numerics.shift+∑i,WW (x i) ≤ (molecule 9 5 nuclei).potential x:=by
  filter_upwards [ae_distinct,ae_all_iff.2 fun i:Fin 9=>ae_all_iff.2 fun a:ℕ=>ae_particle (volume.ae_ne (RR a)) i] with x hx hn
  --> x : Config 9;  hx : ∀ (i j : Fin 9), i ≠ j → x i ≠ x j;  hn : ∀ (i : Fin 9) (i_1 : ℕ), x i ≠ RR i_1
  choose w w0 W using fun i=>fine b (x i) fun a=>norm_pos_iff.2 (sub_ne_zero.2 (hn i a))
  --> w : Fin 9 → ℝ;  w0 : ∀ (i : Fin 9), w i > 0
  --> W : ∀ (i : Fin 9), shift + WW (x i) + ∑ a ∈ range 4, ZZ a / ‖x i - RR a‖ ≤ ∑ k ∈ range 24, cq k * softCoulomb (1 / √(w i + cv k)) ‖x i - RR (k / 6)‖ - 1 / √(2 * Real.pi * w i)
  have O:=onsager_clouds x w0 (range 24) cq (fun k=>RR (k/6)) (v:=cv) fun k hk=>(b.1 k (mem_range.1 hk)).1
  --> O : ∑ i, (∑ a ∈ range 24, cq a * softCoulomb (1 / √(w i + cv a)) ‖x i - RR (a / 6)‖ - 1 / √(2 * Real.pi * w i)) - (∑ a ∈ range 24, ∑ b ∈ range 24, cq a * softCoulomb (1 / √(cv a + cv b)) ‖RR (a / 6) - RR (b / 6)‖ * cq b) / 2 ≤ ∑ i, ∑ j < i, softCoulomb (1 / √(w i + w j)) ‖x i - x j‖
  have d (a b):√(if a=b then 0 else DD a b)=‖RR a-RR b‖:=by
    split_ifs with e
    --> e : a = b  ⊢ √0 = ‖RR a - RR b‖
    · simp [e]
    --> e : ¬a = b  ⊢ √(DD a b) = ‖RR a - RR b‖
    · simp [EuclideanSpace.norm_eq,DD,RR,sum_range_succ,Fin.sum_univ_three]
  replace O:=O.trans (sum_le_sum fun i _=>sum_le_sum fun j hj=>softCoulomb_le _ (norm_pos_iff.2 (sub_ne_zero.2 (hx i j (mem_Iio.1 hj).ne'))))
  --> O : … ≤ ∑ i, ∑ i_1 < i, 1 / ‖x i - x i_1‖
  have S:=sum_le_sum (s:=univ) fun i _=>W i
  --> S : ∑ i, (shift + WW (x i) + ∑ a ∈ range 4, ZZ a / ‖x i - RR a‖) ≤ ∑ i, (∑ k ∈ range 24, cq k * softCoulomb (1 / √(w i + cv k)) ‖x i - RR (k / 6)‖ - 1 / √(2 * Real.pi * w i))
  have e (y:Space):(nuclei.map fun n=>n.1/‖y-n.2‖).sum=∑a∈range 4,ZZ a/‖y-RR a‖:=by
    simp only [nuc_eq,sum_nucleiOf,RR]
  simp only [molecule,coulomb,nr_eq,e,SE,d,sof_eq,sum_add_distrib,sum_sub_distrib,sum_const,card_univ,Fintype.card_fin,nsmul_eq_mul,Nat.cast_ofNat] at S O ⊢
  --> S : 9 * shift + ∑ x_1, WW (x x_1) + ∑ x_1, ∑ a ∈ range 4, ZZ a / ‖x x_1 - RR a‖ ≤ ∑ x_1, ∑ k ∈ range 24, cq k * softCoulomb (1 / √(w x_1 + cv k)) ‖x x_1 - RR (k / 6)‖ - ∑ x, 1 / √(2 * Real.pi * w x)
  --> O : ∑ x_1, ∑ a ∈ range 24, cq a * softCoulomb (1 / √(w x_1 + cv a)) ‖x x_1 - RR (a / 6)‖ - ∑ x, 1 / √(2 * Real.pi * w x) - … ≤ ∑ i, ∑ i_1 < i, 1 / ‖x i - x i_1‖
  --> ⊢ NR - (∑ x ∈ range 24, ∑ x_1 ∈ range 24, cq x * softCoulomb (1 / √(cv x + cv x_1)) ‖RR (x / 6) - RR (x_1 / 6)‖ * cq x_1) / 2 + 9 * shift + ∑ i, WW (x i) ≤ ∑ x_1, ∑ j < x_1, 1 / ‖x x_1 - x j‖ - ∑ x_1, ∑ a ∈ range 4, ZZ a / ‖x x_1 - RR a‖ + NR
  linarith
lemma lower (h:At.Facts) (b:Bx.Facts):NR-SE/2+9*(Numerics.shift-0.155)-2*TR ≤ quantity:=by
  have R:=regular_molecule 9 5 nuclei
  --> R : Regular (molecule 9 5 nuclei)
  refine R.le_groundEnergy_iff.2 fun ψ t p=>?_
  --> ψ : (Fin 9 → Space) → ℝ;  t : Test ψ;  p : (molecule 9 5 nuclei).Allowed ψ
  --> ⊢ (NR - SE / 2 + 9 * (shift - 0.155) - 2 * TR) * ∫ (x : Fin 9 → Space), ψ x ^ 2 ≤ (molecule 9 5 nuclei).energy ψ
  have tg:=tgg h
  --> tg : ∀ (a k : ℕ), Trial (gg a k)
  have F (s):=filling_squares (t:=univ) (w:=fun _=>1) (f:=fun (p:Fin 4×Fin 30) x=>gg p.1 p.2 x*chi p.1 x) (up:=5) s (by omega) p t wWW (fun _ _=>by fun_prop) (by simp) fun u hu=>oneb h b hu.trial
  --> F : ∀ (s : ℕ), (↑(spinCount 9 5 s) * -0.155 - ∑ a, 1 * ∫ (y : Space), (gg (↑a.1) (↑a.2) y * chi a.1 y) ^ 2) * ∫ (x : Config 9), ψ x ^ 2 ≤ ∑ i with spin 5 i = s, ((∫ (x : Config 9), gradSqOf i ψ x) / 2 + ∫ (x : Config 9), WW (x i) * ψ x ^ 2)
  have A:=add_spins (F 0) (F 1)
  --> A : ((↑(spinCount 9 5 0) * -0.155 - ∑ a, 1 * ∫ (y : Space), (gg (↑a.1) (↑a.2) y * chi a.1 y) ^ 2) * ∫ (x : Config 9), ψ x ^ 2) + (↑(spinCount 9 5 1) * -0.155 - ∑ a, 1 * ∫ (y : Space), (gg (↑a.1) (↑a.2) y * chi a.1 y) ^ 2) * ∫ (x : Config 9), ψ x ^ 2 ≤ ∑ i, ((∫ (x : Config 9), gradSqOf i ψ x) / 2 + ∫ (x : Config 9), WW (x i) * ψ x ^ 2)
  have T:∑p:Fin 4×Fin 30,1*∫x,(gg p.1 p.2 x*chi p.1 x)^2 ≤ TR:=by
    simp only [TR,←ngg h]
    --> ⊢ … ≤ ∑ x ∈ range 4, ∑ x_1 ∈ range 30, ∫ (x_2 : Space), gg x x_1 x_2 ^ 2
    simp only [sum_range,Fintype.sum_prod_type,one_mul]
    --> ⊢ ∑ x, ∑ x_1, ∫ (x_2 : Space), (gg (↑x) (↑x_1) x_2 * chi x x_2) ^ 2 ≤ ∑ i, ∑ i_1, ∫ (x : Space), gg (↑i) (↑i_1) x ^ 2
    refine sum_le_sum fun a _=>sum_le_sum fun k _=>integral_mono (by fun_prop) (by fun_prop) fun x=>?_
    --> a : Fin 4;  x✝¹ : a ∈ univ;  k : Fin 30;  x✝ : k ∈ univ;  x : Space
    --> ⊢ (gg (↑a) (↑k) x * chi a x) ^ 2 ≤ gg (↑a) (↑k) x ^ 2
    simp only [mul_pow];/-> ⊢ gg (↑a) (↑k) x ^ 2 * chi a x ^ 2 ≤ gg (↑a) (↑k) x ^ 2 -/ exact mul_le_of_le_one_right (sq_nonneg _) (chi1 a x)
  replace T:=mul_le_mul_of_nonneg_right T (show 0 ≤ ∫x,ψ x^2 by positivity)
  --> T : (∑ p, …) * ∫ (x : Fin 9 → Space), ψ x ^ 2 ≤ TR * ∫ (x : Fin 9 → Space), ψ x ^ 2
  have w:=R.weight
  --> w : Weight (molecule 9 5 nuclei).potential
  have w2:=wWW
  --> w2 : Weight WW
  have J (i:Fin 9):Integrable fun x:Config 9=>WW (x i)*ψ x^2:=by fun_prop
  have I:∫x,(NR-SE/2+9*Numerics.shift)*ψ x^2+∑i,WW (x i)*ψ x^2 ≤ ∫x,(molecule 9 5 nuclei).potential x*ψ x^2:=by
    refine integral_mono_ae (by fun_prop) (by fun_prop) ((pot b).mono fun x l=>?_)
    --> x : Config 9;  l : NR - SE / 2 + 9 * shift + ∑ i, WW (x i) ≤ (molecule 9 5 nuclei).potential x
    --> ⊢ (fun x => …) x ≤ (fun x => …) x
    simp only [←sum_mul,←add_mul];/-> ⊢ (NR - SE / 2 + 9 * shift + ∑ i, WW (x i)) * ψ x ^ 2 ≤ (molecule 9 5 nuclei).potential x * ψ x ^ 2 -/ exact mul_le_mul_of_nonneg_right l (sq_nonneg _)
  rw [integral_add (by fun_prop) (by fun_prop),integral_const_mul,integral_finsetSum _ fun i _=>J i] at I
  --> I : ((NR - SE / 2 + 9 * shift) * ∫ (a : Fin 9 → Space), ψ a ^ 2) + ∑ i, ∫ (a : Config 9), WW (a i) * ψ a ^ 2 ≤ …
  rw [energy_eq w t.trial]
  --> ⊢ … ≤ ∑ i, (∫ (x : Config 9), gradSqOf i ψ x) / (2 * (molecule 9 5 nuclei).mass i) + ∫ (x : Fin 9 → Space), (molecule 9 5 nuclei).potential x * ψ x ^ 2
  simp only [show ∀i,(molecule 9 5 nuclei).mass i=1 from fun _=>rfl,mul_one]
  --> ⊢ … ≤ ∑ x, (∫ (x_1 : Config 9), gradSqOf x ψ x_1) / 2 + …
  rw [sum_add_distrib,show spinCount 9 5 0=5 from rfl,show spinCount 9 5 1=4 from rfl] at A
  --> A : ((↑5 * -0.155 - …) * ∫ (x : Config 9), ψ x ^ 2) + (↑4 * -0.155 - …) * ∫ (x : Config 9), ψ x ^ 2 ≤ ∑ x, (∫ (x_1 : Config 9), gradSqOf x ψ x_1) / 2 + ∑ x, ∫ (x_1 : Config 9), WW (x_1 x) * ψ x_1 ^ 2
  push_cast at A
  --> A : ((5 * -0.155 - …) * ∫ (x : Config 9), ψ x ^ 2) + (4 * -0.155 - …) * ∫ (x : Config 9), ψ x ^ 2 ≤ …
  linarith
end
end

-- Module Main
theorem Facts.Up (h : _root_.Facts) : Up.Facts :=
  ⟨h.1, h.2.1, h.2.2.1, trivial⟩
theorem Facts.At (h : _root_.Facts) : At.Facts := …  -- left out, as it's much like another proof
theorem Facts.Bx (h : _root_.Facts) : Bx.Facts := …  -- left out, as it's much like another proof
theorem Facts.Lo (h : _root_.Facts) : Lo.Facts :=
  ⟨h.2.2.2.2.2.2.2.2.2.2.2.2.2.2.2.2.2.1, trivial⟩
section
theorem main : Facts → Claim (-37.5567) ∧ ¬Claim (-30.54405) := fun h => ⟨le_trans h.Lo.1 (lower h.At h.Bx), not_le.2 (upper h.Up)⟩
end
```
